# LiBH⁻ in every geometry: bounds proved in Lean

## Problem

I want rigorous lower and upper bounds on the infimum of the ground-state energy of LiBH⁻ (10 electrons), in hartree, over all geometries. The nuclei may be arbitrarily close together or far apart. The Hamiltonian is the nonrelativistic Coulomb one, with point nuclei clamped at each geometry, and the energy includes their repulsion.

## Result

The exact value is between -40.416 and -32.732. The bounds differ by 19% of the size of the lower one.

## The claim in Lean 4

```lean
import Mathlib

open MeasureTheory

abbrev Space := EuclideanSpace ℝ (Fin 3)

/-- `N` quantum particles: their masses, their potential energy, and a condition on their wave function. -/
structure Particles (N : ℕ) where
  mass : Fin N → ℝ
  potential : (Fin N → Space) → ℝ
  Allowed : ((Fin N → Space) → ℝ) → Prop

def Particles.IsState {N : ℕ} (S : Particles N) (ψ : (Fin N → Space) → ℝ) : Prop :=
  ContDiff ℝ (⊤ : ℕ∞) ψ ∧ HasCompactSupport ψ ∧ S.Allowed ψ ∧ ∫ x, ψ x ^ 2 = 1

noncomputable def kinetic {N : ℕ} (mass : Fin N → ℝ) (ψ : (Fin N → Space) → ℝ)
    (x : Fin N → Space) : ℝ :=
  ∑ i, ∑ k, fderiv ℝ ψ x (Pi.single i (EuclideanSpace.single k 1)) ^ 2 / (2 * mass i)

noncomputable def Particles.energy {N : ℕ} (S : Particles N) (ψ : (Fin N → Space) → ℝ) : ℝ :=
  ∫ x, (kinetic S.mass ψ x + S.potential x * ψ x ^ 2)

noncomputable def Particles.groundEnergy {N : ℕ} (S : Particles N) : ℝ :=
  sInf (S.energy '' {ψ | S.IsState ψ})

/-- The Pauli principle for electrons, of which the first `up` have spin up and the rest spin down. -/
def Pauli {N : ℕ} (up : ℕ) (ψ : (Fin N → Space) → ℝ) : Prop :=
  ∀ i j : Fin N, i ≠ j → (i.val < up ↔ j.val < up) → ∀ x, ψ (x ∘ Equiv.swap i j) = -ψ x

/-- The Coulomb energy of electrons at `x`, among nuclei given as (charge, position). -/
noncomputable def coulomb {N : ℕ} (nuclei : List (ℝ × Space)) (x : Fin N → Space) : ℝ :=
  ∑ i, ((∑ j ∈ Finset.Iio i, 1 / ‖x i - x j‖) - (nuclei.map fun n => n.1 / ‖x i - n.2‖).sum)

/-- The Coulomb repulsion of the nuclei, with each pair counted once. -/
noncomputable def nuclearRepulsion : List (ℝ × Space) → ℝ
  | [] => 0
  | n :: rest => (rest.map fun m => n.1 * m.1 / ‖n.2 - m.2‖).sum + nuclearRepulsion rest

/-- `N` electrons, `up` of them with spin up, among fixed nuclei. -/
noncomputable def molecule (N up : ℕ) (nuclei : List (ℝ × Space)) : Particles N where
  mass _ := 1
  potential x := coulomb nuclei x + nuclearRepulsion nuclei
  Allowed := Pauli up

/-- The same particles, with a further condition on their wave function. -/
def Particles.restrict {N : ℕ} (S : Particles N) (P : ((Fin N → Space) → ℝ) → Prop) : Particles N :=
  { S with Allowed := fun ψ => S.Allowed ψ ∧ P ψ }

/-- The same particles, with `V` added to their potential energy. -/
def Particles.perturb {N : ℕ} (S : Particles N) (V : (Fin N → Space) → ℝ) : Particles N :=
  { S with potential := fun x => S.potential x + V x }

/-- The energy levels, by the min-max principle. They are counted from 0, with multiplicity. -/
noncomputable def Particles.level {N : ℕ} (S : Particles N) (k : ℕ) : ℝ :=
  sInf {E | ∃ ψ : Fin (k + 1) → (Fin N → Space) → ℝ, ∀ c : Fin (k + 1) → ℝ, ∑ a, c a ^ 2 = 1 →
    S.IsState (∑ a, c a • ψ a) ∧ S.energy (∑ a, c a • ψ a) ≤ E}

noncomputable def mean {N : ℕ} (f ψ : (Fin N → Space) → ℝ) : ℝ :=
  ∫ x, f x * ψ x ^ 2

/-- The value of `A` in the ground state, or its least value if there are several: the lower limit of
`A ψ` as the energy of `ψ` tends to the lowest. -/
noncomputable def Particles.groundValue {N : ℕ} (S : Particles N) (A : ((Fin N → Space) → ℝ) → ℝ) : ℝ :=
  sSup {a | ∃ ε > 0, ∀ ψ, S.IsState ψ → S.energy ψ ≤ S.groundEnergy + ε → a ≤ A ψ}

/-- The ground-state energy with nuclei of the given charges at `R`. -/
noncomputable def surface (N up : ℕ) {M : ℕ} (charges : Fin M → ℝ) (R : Fin M → Space) : ℝ :=
  (molecule N up (List.ofFn fun a => (charges a, R a))).groundEnergy

noncomputable def energyAt : (Fin 3 → Space) → ℝ :=
  surface 10 5 ![5, 3, 1]

noncomputable def quantity : ℝ :=
  sInf (energyAt '' {R | Function.Injective R})

def Claim (bound : ℝ) : Prop :=
  bound ≤ quantity
```

## Numerical facts

These assertions were checked in ball arithmetic. The proof assumes them, as the proposition `Facts` about exact real numbers, with their definitions in the namespace `Numerics`. A body of `...` stands for an array in the certificate.

```python
# Left out here: 64 repetitive lines, which define qm_gauss_derivative, qm_gauss_coefficient, qm_boys_down, qm_hermite_coulomb, qm_expansion, qm_product, qm_overlap, qm_slopes, qm_triple, gn.

def gc0(s: Nat, i: Nat) -> Real: ...
def ge0(s: Nat, i: Nat) -> Real: ...
def gc(s: Nat, i: Nat) -> Real:
    return abs(gc0(s, i))
def gx(s: Nat, i: Nat) -> Real:
    return abs(ge0(s, i))
def gv(s: Nat, y: Real) -> Real:
    return sum(gc(s, i) * exp(-gx(s, i) * y) for i in range(gn(s)))
def gvol(p: Real) -> Real:
    return sqrt(pi / p) ** 3
# The core pair functions. Row 0: envelope (3 terms), 1: orbital (7 terms), 2: correlation factor (5 terms).
def pco(C: Nat, r: Nat, i: Nat) -> Real: ...
def pex0(C: Nat, r: Nat, i: Nat) -> Real: ...
def pex(C: Nat, r: Nat, i: Nat) -> Real:
    return max(pex0(C, r, i), 0.001)
def pz(C: Nat) -> Real: ...
def pnu(C: Nat) -> Real: ...
def pN(C: Nat) -> Real: ...
@table(2)
def nph(C: Nat) -> Real:
    return sum(pco(C, 1, i) * pco(C, 1, j) * gvol(pex(C, 1, i) + pex(C, 1, j)) for i in range(7) for j in range(7))
def avn(C: Nat) -> Nat:
    return 322 if C < 2 else 0
def xico(C: Nat, i: Nat, j: Nat, l: Nat, m: Nat) -> Real:
    return pco(C, 0, i) * pco(C, 0, j) * pco(C, 1, l) * pco(C, 2, m) * gvol(pex(C, 0, j) + pex(C, 1, l) + pex(C, 2, m))
def xiex(C: Nat, i: Nat, j: Nat, l: Nat, m: Nat) -> Real:
    return pex(C, 0, i) + (pex(C, 0, j) + pex(C, 1, l)) * pex(C, 2, m) / (pex(C, 0, j) + pex(C, 1, l) + pex(C, 2, m))
def avc(C: Nat, sg: Real, i: Nat) -> Real:
    return (xico(C, i // 5 // 7 // 3, i // 5 // 7 % 3, i // 5 % 7, i % 5) / sqrt(pN(C)) if i < 315 else pco(C, 1, i - 315) * (pz(C) * nph(C) / sqrt(pN(C)) + sg * sqrt(pnu(C) / 2))) / sqrt(0.99982)
def avx(C: Nat, i: Nat) -> Real:
    return xiex(C, i // 5 // 7 // 3, i // 5 // 7 % 3, i // 5 % 7, i % 5) if i < 315 else pex(C, 1, i - 315)
@table(4, 2)
def avnorm(C: Nat, s: Nat) -> Real:
    return sum(avc(C, 2 * real(s) - 1, i) * avc(C, 2 * real(s) - 1, j) * gvol(avx(C, i) + avx(C, j)) for i in range(avn(C)) for j in range(avn(C)))
def uroot(x: Real) -> Real:
    return sqrt(abs(x) + 0.000000000001)

# Piecewise linear supersolutions of the radial Riccati equation. A restart from -2000 to 2000 is a node.
def rmn(j: Nat) -> Nat: ...
def rmesh(j: Nat, i: Nat) -> Real: ...
def rz(j: Nat, i: Nat) -> Real: ...
assert gn(3) == 0
def rza(j: Nat, i: Nat) -> Real:
    return 2000.0 if rz(j, i) < -2000 else rz(j, i)
def rnode(j: Nat) -> Nat:
    return sum(1 if rz(j, i) < -2000 else 0 for i in range(rmn(j)))
def rstepn(a: Real, b: Real, y: Real, z: Real, th: Real, v: Real, l: Nat) -> Nat:
    return 0 if 0 < th and max(y, z) + max(a * ((z - y) / (b - a)), b * ((z - y) / (b - a))) + max(y ** 2, z ** 2) / th <= real(l) * (real(l) + 1) * th + 2 * min(a ** 2 * v, b ** 2 * v) else 1
def ricbad(j: Nat, l: Nat, t0: Real, st: Nat, c: Real, sp: Nat, sm: Nat) -> Nat:
    return (0 if rmesh(j, 0) == 0 and 0 <= rmesh(j, rmn(j)) else 1) + sum(0 if 0 <= rmesh(j, i) and rmesh(j, i) < rmesh(j, i + 1) else 1 for i in range(rmn(j))) + (0 if 0 <= rz(j, rmn(j)) and gv(sm, rmesh(j, rmn(j)) ** 2) <= c else 1) + sum(rstepn(rmesh(j, i), rmesh(j, i + 1), rza(j, i), rz(j, i + 1), t0 + gv(st, rmesh(j, i + 1) ** 2), c + gv(sp, rmesh(j, i + 1) ** 2) - gv(sm, rmesh(j, i) ** 2), l) for i in range(rmn(j)))

# The price of cutting one atom off from the others.
def kap0(a: Real, d: Real, s: Real) -> Real:
    return s ** 2 * exp(1 / (a * s ** 2) - 2 * d / s - 2)
def kap(a: Real, d: Real) -> Real:
    return kap0(a, d, max(2 / (a * d + sqrt(a * a * d * d + 4 * a)), 0.000000000000001))
def tailw(a: Nat, K: Real, d: Real) -> Real:
    return sum(gc(a, i) * (K ** 2 * kap(gx(a, i), d)) for i in range(gn(a)))
def taile(a: Nat, s: Nat, K: Real, d: Real) -> Real:
    @table(avn(a))
    def c(i: Nat) -> Real:
        return abs(avc(a, 2 * real(s) - 1, i)) * (K ** 2 / 2 * kap(0.85 * avx(a, i), d))
    @table(avn(a))
    def e(i: Nat) -> Real:
        return 0.15 * avx(a, i)
    return sum(c(i) * c(j) * gvol(e(i) + e(j)) for i in range(avn(a)) for j in range(avn(a)))
def tailc(a: Nat, K: Real, d: Real) -> Real:
    return uroot(taile(a, 0, K, d)) * uroot(avnorm(a, 1)) + uroot(avnorm(a, 0)) * uroot(taile(a, 1, K, d))
assert all(0 < gx(a, i) for a in range(4) for i in range(gn(a)))

def infl(s: Nat, t: Nat, V: Real) -> Nat:
    return (0 if gn(t) == gn(s) else 1) + sum(0 if gx(t, i) == gx(s, i) and gc(s, i) * exp(gx(s, i) * V) <= gc(t, i) else 1 for i in range(gn(s)))
def gtan(s: Nat, y0: Real, y: Real) -> Real:
    return sum(gc(s, i) * (exp(-gx(s, i) * y0) * (1 - gx(s, i) * (y - y0))) for i in range(gn(s)))
assert gn(3) == 0

# One-dimensional integrals of derivatives of Cartesian Gaussians against a Gaussian.
def mom0(m: Nat, v: Real, h: Real) -> Real:
    return 1.0 if m == 0 else v if m == 1 else v * mom0(m - 1, v, h) + (m - 1) * h * mom0(m - 2, v, h)
def mom1(l: Nat, m: Nat, w: Real, v: Real, h: Real) -> Real:
    return mom0(m, v, h) if l == 0 else mom1(l - 1, m + 1, w, v, h) + w * mom1(l - 1, m, w, v, h)
def mom2(e: Nat, l: Nat, b: Real, m: Nat, w: Real, v: Real, h: Real) -> Real:
    return mom1(l, m, w, v, h) if e == 0 else (0.0 if m == 0 else m * mom2(e - 1, l, b, m - 1, w, v, h)) - 2 * b * mom2(e - 1, l, b, m + 1, w, v, h)
def mom3(d: Nat, e: Nat, a: Real, l: Nat, b: Real, m: Nat, w: Real, v: Real, h: Real) -> Real:
    return mom2(e, l, b, m, w, v, h) if d == 0 else (0.0 if l == 0 else l * mom3(d - 1, e, a, l - 1, b, m, w, v, h)) - 2 * a * mom3(d - 1, e, a, l + 1, b, m, w, v, h)
def jone(a: Real, A: Real, l: Nat, d: Nat, b: Real, B: Real, m: Nat, e: Nat, c: Real, C: Real) -> Real:
    q = 1 / (a + b + c)
    w = B - A
    x = C - B
    aw = a * w
    cx = c * x
    y = cx - aw
    v = y * q
    return exp(y * v - aw * w - cx * x) * sqrt(pi * q) * mom3(d, e, a, l, b, m, w, v, q / 2)
# Basis sets: exponent and powers of function i of set s.
def be0(s: Nat, i: Nat) -> Real: ...
def bl(s: Nat, i: Nat, k: Nat) -> Nat: ...
def be(s: Nat, i: Nat) -> Real:
    return max(be0(s, i), 0.0009765625)
def dk(m: Nat, k: Nat) -> Nat:
    return 1 if m == k else 0
def acf(k: Real, m: Nat) -> Real:
    return k if m == 3 else -0.5

# Atom types: a potential, a small basis, and a certificate for the functions orthogonal to that basis.
def tcount() -> Nat: ...
def tn(s: Nat) -> Nat: ...
def tN(s: Nat) -> Nat: ...
def tw(s: Nat) -> Nat: ...
def tC(s: Nat) -> Nat: ...
def tm(s: Nat) -> Nat: ...
def tny(s: Nat) -> Nat: ...
def tj(s: Nat) -> Nat: ...
def tL(s: Nat) -> Nat: ...
def tk(s: Nat) -> Real: ...
def tpar(s: Nat) -> Real: ...
def td0(s: Nat) -> Real: ...
def tk0(s: Nat) -> Real: ...
def tsp(s: Nat) -> Real: ...
def tdl(s: Nat) -> Real: ...
def tcost(s: Nat) -> Real: ...
def tEd(s: Nat, a: Nat) -> Real: ...
def tEn(s: Nat, a: Nat) -> Nat: ...
def tEi(s: Nat, a: Nat, i: Nat) -> Nat: ...
def tE(s: Nat, a: Nat, i: Nat) -> Real: ...
def tHa(s: Nat, a: Nat, i: Nat) -> Real: ...
def tHb(s: Nat, a: Nat, i: Nat) -> Real: ...
def tpa(s: Nat, a: Nat, i: Nat) -> Real: ...
def tps(s: Nat) -> Nat: ...
def tH(s: Nat, a: Nat, i: Nat) -> Real:
    return tHb(s, a, i) if i < tn(s) else tHa(s, a, i)
def oc(s: Nat, i: Nat, d: Nat, j: Nat, e: Nat, c: Real) -> Real:
    return prod(jone(be(s, i), 0, bl(s, i, k), 2 * dk(d, k), be(s, j), 0, bl(s, j, k), 2 * dk(e, k), c, 0) for k in range(3))
def oodd(s: Nat, i: Nat, j: Nat) -> Nat:
    return sum((bl(s, i, k) + bl(s, j, k)) % 2 for k in range(3))
def ocz(s: Nat, i: Nat, d: Nat, j: Nat, e: Nat, c: Real) -> Real:
    return oc(s, i, d, j, e, c) if oodd(s, i, j) == 0 else 0
def oA(s: Nat, i: Nat, j: Nat, e: Nat) -> Real:
    return sum(acf(tk(s), d) * ocz(s, i, d, j, e, 0) for d in range(4))
def oAA(s: Nat, i: Nat, j: Nat) -> Real:
    return sum(acf(tk(s), e) * oA(s, i, j, e) for e in range(4))
def oW(s: Nat, i: Nat, j: Nat, e: Nat) -> Real:
    return sum(gc(tw(s), t) * ocz(s, i, 3, j, e, gx(tw(s), t)) for t in range(gn(tw(s))))
def oWA(s: Nat, i: Nat, j: Nat) -> Real:
    return sum(acf(tk(s), e) * oW(s, i, j, e) for e in range(4))
def oWW(s: Nat, i: Nat, j: Nat) -> Real:
    return sum(gc(tw(s), t) * sum(gc(tw(s), u) * ocz(s, i, 3, j, 3, gx(tw(s), t) + gx(tw(s), u)) for u in range(gn(tw(s)))) for t in range(gn(tw(s))))
def oav(s: Nat, a: Nat, i: Nat) -> Real:
    return sum(acf(tk(s), d) * sum(avc(tC(s), 2 * real(a) - 1, j) * prod(jone(be(s, i), 0, bl(s, i, k), 2 * dk(d, k), avx(tC(s), j), 0, 0, 0, 0, 0) for k in range(3)) for j in range(avn(tC(s)))) for d in range(4))
def opn(s: Nat, a: Nat) -> Real:
    return sum(tpa(s, a, i) * sum(tpa(s, a, j) * oAA(s, i, j) for j in range(tps(s))) for i in range(tps(s)))
def ope(s: Nat, a: Nat) -> Real:
    return avnorm(tC(s), a) - 2 * sum(tpa(s, a, i) * oav(s, a, i) for i in range(tps(s))) + opn(s, a)
def tmaxa() -> Nat: ...
@table(tcount(), tmaxa(), tmaxa())
def oWs(s: Nat, i: Nat, j: Nat) -> Real:
    return oW(s, i, j, 3)
@table(tcount(), tmaxa(), tmaxa())
def oAs(s: Nat, i: Nat, j: Nat) -> Real:
    return oA(s, i, j, 3)
def oEW(s: Nat, a: Nat, b: Nat) -> Real:
    return sum(tE(s, a, i) * sum(tE(s, b, j) * oWs(s, tEi(s, a, i), tEi(s, b, j)) for j in range(tEn(s, b))) for i in range(tEn(s, a)))
def oEA(s: Nat, a: Nat, b: Nat) -> Real:
    return sum(tE(s, a, i) * sum(tE(s, b, j) * oAs(s, tEi(s, a, i), tEi(s, b, j)) for j in range(tEn(s, b))) for i in range(tEn(s, a)))
def tmaxN() -> Nat: ...
@table(tcount(), tmaxN(), tmaxN())
def oAt(s: Nat, i: Nat, j: Nat) -> Real:
    return oA(s, i, j, 3) if i < tN(s) and j < tN(s) else 0
@table(tcount(), tmaxa(), tmaxN())
def oAh(s: Nat, a: Nat, i: Nat) -> Real:
    return sum(tHa(s, a, j) * oAt(s, i, j) for j in range(tN(s)))
def ores(s: Nat) -> Real:
    @table(tN(s), tN(s))
    def aa(i: Nat, j: Nat) -> Real:
        return oAA(s, i, j)
    @table(tn(s), tN(s))
    def wa(i: Nat, j: Nat) -> Real:
        return oWA(s, i, j)
    @table(tn(s), tn(s))
    def ww(i: Nat, j: Nat) -> Real:
        return oWW(s, i, j)
    return sum(sum(tE(s, a, i) * sum(tE(s, a, j) * ww(tEi(s, a, i), tEi(s, a, j)) for j in range(tEn(s, a))) for i in range(tEn(s, a))) - 2 * sum(tE(s, a, i) * sum(tH(s, a, j) * wa(tEi(s, a, i), j) for j in range(tN(s))) for i in range(tEn(s, a))) + sum(tH(s, a, i) * sum(tH(s, a, j) * aa(i, j) for j in range(tN(s))) for i in range(tN(s))) for a in range(tm(s) + tny(s)))
assert all(0 < tk(s) and 0 < tpar(s) and 0 < td0(s) and 0 < tk0(s) and 0 < tsp(s) and tps(s) <= tn(s) and all(0 < tEd(s, a) for a in range(tny(s))) and all(tEi(s, a, i) < tn(s) for a in range(tm(s) + tny(s)) for i in range(tEn(s, a))) and rnode(tj(s) + tL(s)) == 0 and sum((2 * l + 1) * rnode(tj(s) + l) for l in range(tL(s))) == tm(s) for s in range(tcount()))
assert all(ricbad(tj(s) + l, l, td0(s), 3, td0(s) * tk(s), 3, tw(s)) == 0 for s in range(tcount()) for l in range(tL(s) + 1))
assert all(psd(tm(s), lambda a, b: oEW(s, a, b) - td0(s) * oEA(s, a, b) - (1 + tpar(s) if a == b else 0)) for s in range(tcount()))
assert all(psd(tny(s), lambda a, b: (tEd(s, a) - tpar(s) if a == b else 0) - oEW(s, tm(s) + a, tm(s) + b)) for s in range(tcount()))
assert all(psd(tm(s) + tny(s), lambda a, b: (tk0(s) if a == b else 0) - sum(tHa(s, a, i) * oAh(s, b, i) for i in range(tN(s)))) for s in range(tcount()))
assert all((1 + tpar(s)) * td0(s) + (1 + tsp(s)) * tk0(s) + (1 + 1 / tsp(s)) * ores(s) / tk(s) <= tdl(s) for s in range(tcount()))
assert all(uroot(ope(s, 0)) * uroot(avnorm(tC(s), 1)) + uroot(opn(s, 0)) * uroot(ope(s, 1)) <= tcost(s) for s in range(tcount()))

# One-body problems with three centres. Jobs in a panel share tables of one-dimensional integrals.
def pcount() -> Nat: ...
def jcount() -> Nat: ...
def cn(c: Nat) -> Nat: ...
def cm(c: Nat) -> Nat: ...
def cty(c: Nat, C: Nat) -> Nat: ...
def cof(c: Nat, C: Nat) -> Nat: ...
def cth(c: Nat) -> Nat: ...
def cG(c: Nat) -> Nat: ...
def cp(c: Nat, a: Nat) -> Nat: ...
def cu(c: Nat, a: Nat) -> Nat: ...
def ba(c: Nat, i: Nat) -> Nat: ...
def bix(c: Nat, i: Nat, k: Nat) -> Nat: ...
def fi(c: Nat, u: Nat) -> Nat: ...
def fl(c: Nat, u: Nat) -> Nat: ...
def ctt(c: Nat) -> Real: ...
def pc(p: Nat) -> Nat: ...
def pns(p: Nat) -> Nat: ...
def pso(p: Nat) -> Nat: ...
def pj(p: Nat) -> Nat: ...
def pjn(p: Nat) -> Nat: ...
def psc(s: Nat, C: Nat) -> Real: ...
def jp(j: Nat) -> Nat: ...
def js(j: Nat, k: Nat) -> Nat: ...
def jr(j: Nat) -> Nat: ...
def jo(j: Nat) -> Nat: ...
def jx(i: Nat) -> Real: ...
def jb(j: Nat, a: Nat, C: Nat) -> Real: ...
def jcost(j: Nat) -> Real: ...
def tV(s: Nat, i: Nat, l: Nat) -> Real: ...
def cw(c: Nat, C: Nat) -> Nat:
    return tw(cty(c, C))
def jpos(j: Nat, C: Nat, k: Nat) -> Real:
    return psc(pso(jp(j)) + (0 if k == 1 else js(j, k)), C)
def jf(c: Nat, S: Nat, u: Nat, d: Nat, v: Nat, e: Nat, g: Real, X: Real) -> Real:
    return jone(be(c, fi(c, u)), psc(S, ba(c, fi(c, u))), fl(c, u), d, be(c, fi(c, v)), psc(S, ba(c, fi(c, v))), fl(c, v), e, g, X)
def jww(j: Nat, c: Nat, u: Nat, a: Real, b: Real, C: Nat, D: Nat) -> Real:
    return exp(-(a * b / (a + b)) * sum((jpos(j, D, k) - jpos(j, C, k)) ** 2 for k in range(3))) * prod(jf(c, pso(jp(j)) + (0 if k == 1 else js(j, k)), u, 0, u, 0, a + b, (a * jpos(j, C, k) + b * jpos(j, D, k)) / (a + b)) for k in range(3))
def jcf(j: Nat, c: Nat, a: Nat, i: Nat) -> Real:
    s = cty(c, ba(c, i))
    o = cof(c, ba(c, i))
    w = jo(j) + a * cn(c) + o
    return sum(tV(s, i - o, l) * jx(w + l) for l in range(tn(s)))
def panel(p: Nat) -> Nat:
    c = pc(p)
    kk = tk(cty(c, 0))
    @table(cn(c), 3)
    def ix(i: Nat, k: Nat) -> Nat:
        return bix(c, i % cn(c), k)
    @table(pns(p), cm(c), cm(c), 3, cG(c))
    def TW(s: Nat, u: Nat, v: Nat, C: Nat, t: Nat) -> Real:
        return (jf(c, pso(p) + s, u, 0, v, 0, gx(cw(c, C), t), psc(pso(p) + s, C)) if v <= u else 0) if t < gn(cw(c, C)) and (s < 3 or 1 < max(C, max(ba(c, fi(c, u)), ba(c, fi(c, v))))) else 0
    @table(cm(c), cm(c), 3, cG(c))
    def TY(u: Nat, v: Nat, C: Nat, t: Nat) -> Real:
        return gc(cw(c, C), t) * TW(0, u, v, C, t)
    @table(pns(p), cm(c), cm(c), 2, gn(cth(c)))
    def TT(s: Nat, u: Nat, v: Nat, d: Nat, t: Nat) -> Real:
        return jf(c, pso(p) + s, u, d, v, d, gx(cth(c), t), psc(pso(p) + s, 2)) if v <= u else 0
    @table(pns(p), cm(c), cm(c), 2, 2)
    def TE(s: Nat, u: Nat, v: Nat, d: Nat, e: Nat) -> Real:
       … (the rest is unrolled code or a table)
assert all(jp(j) < pcount() and pj(jp(j)) <= j and j < pj(jp(j)) + pjn(jp(j)) for j in range(jcount()))
assert all(0 < cn(pc(p)) and 0 < ctt(pc(p)) and sum(tdl(cty(pc(p), C)) for C in range(3)) + (1 + ctt(pc(p))) * gv(cth(pc(p)), 0) <= 1 and all(be0(pc(p), fi(pc(p), bix(pc(p), i, k))) == be0(pc(p), i) and ba(pc(p), fi(pc(p), bix(pc(p), i, k))) == ba(pc(p), i) and fl(pc(p), bix(pc(p), i, k)) == bl(pc(p), i, k) for i in range(cn(pc(p))) for k in range(3)) and all(bix(pc(p), cp(pc(p), a) % cn(pc(p)), k) == cu(pc(p), a) for a in range(2) for k in range(3)) and all(cty(pc(p), C) < tcount() and tk(cty(pc(p), C)) == tk(cty(pc(p), 0)) and all(cof(pc(p), C) + i < cn(pc(p)) and ba(pc(p), cof(pc(p), C) + i) == C and be0(pc(p), cof(pc(p), C) + i) == be0(cty(pc(p), C), i) and all(bl(pc(p), cof(pc(p), C) + i, k) == bl(cty(pc(p), C), i, k) for k in range(3)) for i in range(tn(cty(pc(p), C)))) for C in range(3)) for p in range(pcount()))
assert all(panel(p) == 0 for p in range(pcount()))
assert all(js(pj(jp(j)), 0) < 3 and js(pj(jp(j)), 2) < 3 and all(jpos(pj(jp(j)), C, k) == jpos(j, C, k) for C in range(2) for k in range(3)) and jp(pj(jp(j))) == jp(j) for j in range(jcount()))

# Covering the positions of the proton by cells, for a list of distances between the two heavy nuclei.
def jty(j: Nat, C: Nat) -> Nat:
    return cty(pc(jp(j)), C)
def jat(j: Nat, C: Nat, x: Real, z: Real) -> Nat:
    return 0 if jpos(j, C, 0) == x and jpos(j, C, 1) == 0 and jpos(j, C, 2) == z else 1
def jbad(j: Nat, a: Nat, b: Nat, w: Nat, th: Nat, R: Real, x: Real, z: Real, k: Real) -> Nat:
    return 0 if j < jcount() and tw(jty(j, 0)) == a and tC(jty(j, 0)) == a and tw(jty(j, 1)) == b and tC(jty(j, 1)) == b and tw(jty(j, 2)) == w and 2 <= tC(jty(j, 2)) and cth(pc(jp(j))) == th and jat(j, 0, 0, 0) == 0 and jat(j, 1, 0, R) == 0 and jat(j, 2, x, z) == 0 and tk(jty(j, 0)) <= k else 1
def lvn() -> Nat: ...
def lvi(l: Nat, i: Nat) -> Nat: ...
def lvr(l: Nat, i: Nat) -> Real: ...
assert all(ricbad(lvi(l, 0), 0, 0, lvi(l, 1), lvr(l, 0), lvi(l, 2), 2) == 0 and rnode(lvi(l, 0)) == 0 and infl(lvi(l, 2), lvi(l, 4), lvr(l, 1)) == 0 and infl(lvi(l, 1), lvi(l, 3), lvr(l, 1)) == 0 for l in range(lvn()))
def spn() -> Nat: ...
def spK(m: Nat) -> Real: ...
def spd(m: Nat) -> Real: ...
def spD(m: Nat) -> Real: ...
@table(spn(), 4)
def spc0(m: Nat, a: Nat) -> Real:
    return tailc(a, spK(m), spd(m))
@table(spn(), 4)
def spc1(m: Nat, a: Nat) -> Real:
    return tailc(a, spK(m), spD(m) - spd(m) - pi / 2 / spK(m))
def spc(m: Nat, a: Nat, b: Nat, c: Nat) -> Real:
    return spc0(m, a) + spc1(m, b) + spc1(m, c)
def spk(m: Nat, a: Nat, b: Nat, c: Nat) -> Real:
    return spK(m) ** 2 / 2 + tailw(a, spK(m), spd(m)) + tailw(b, spK(m), spD(m) - spd(m) - pi / 2 / spK(m)) + tailw(c, spK(m), spD(m) - spd(m) - pi / 2 / spK(m))
def shn() -> Nat: ...
def sha(s: Nat, i: Nat) -> Nat: ...
def shj(s: Nat, i: Nat) -> Nat: ...
def shm(s: Nat) -> Nat: ...
def shroot(s: Nat) -> Nat: ...
def shR(s: Nat) -> Real: ...
def shk(s: Nat) -> Real: ...
def shE(s: Nat) -> Real: ...
def uid(a: Nat) -> Nat:
    return 4 + a if a < 2 else 3
def ndn() -> Nat: ...
def nds(n: Nat) -> Nat: ...
def ndk(n: Nat) -> Nat: ...
def ndc(v: Nat, n: Nat) -> Nat: ...
def ndx(i: Nat, n: Nat) -> Real: ...
def ndz(i: Nat, n: Nat) -> Real: ...
def ndy(i: Nat, n: Nat) -> Real: ...
def ndfar(n: Nat, R: Real) -> Nat:
    return 0 if spD(shm(nds(n))) ** 2 <= max(max(ndx(0, n) - 0, 0 - ndx(1, n)), 0) ** 2 + max(max(ndz(0, n) - R, R - ndz(1, n)), 0) ** 2 else 1
def ndsub(n: Nat, m: Nat, a: Real, b: Real, c: Real, d: Real) -> Nat:
    return 0 if m < n and nds(m) == nds(n) and ndx(0, m) <= a and b <= ndx(1, m) and ndz(0, m) <= c and d <= ndz(1, m) else 1
def ndleaf(n: Nat, s: Nat, l: Nat) -> Nat:
    return (0 if l < lvn() and (ndx(1, n) - ndx(0, n)) ** 2 + (ndz(1, n) - ndz(0, n)) ** 2 <= 4 * lvr(l, 1) else 1) + sum(0 if jbad(ndc(v, n), sha(s, 0), sha(s, 1), lvi(l, 4), lvi(l, 3), shR(s), ndx(v % 2, n), ndz(v // 2, n), shk(s) - lvr(l, 0)) == 0 and jcost(ndc(v, n)) <= shE(s) + gtan(uid(sha(s, 0)), ndy(0, n), (0 - ndx(v % 2, n)) ** 2 + (0 - ndz(v // 2, n)) ** 2) + gtan(uid(sha(s, 1)), ndy(1, n), (0 - ndx(v % 2, n)) ** 2 + (shR(s) - ndz(v // 2, n)) ** 2) else 1 for v in range(4))
def ndbad(n: Nat) -> Nat:
    return ndfar(n, 0) + ndfar(n, shR(nds(n))) if ndk(n) == 0 else ndsub(n, ndc(0, n), ndx(0, n), ndx(1, ndc(0, n)), ndz(0, n), ndz(1, n)) + ndsub(n, ndc(1, n), ndx(1, ndc(0, n)), ndx(1, n), ndz(0, n), ndz(1, n)) if ndk(n) == 1 else ndsub(n, ndc(0, n), ndx(0, n), ndx(1, n), ndz(0, n), ndz(1, ndc(0, n))) + ndsub(n, ndc(1, n), ndx(0, n), ndx(1, n), ndz(1, ndc(0, n)), ndz(1, n)) if ndk(n) == 2 else ndleaf(n, nds(n), ndk(n) - 3)
assert all(ndbad(n) == 0 for n in range(ndn()))
def shbad(s: Nat, m: Nat, n: Nat, a: Nat, b: Nat) -> Nat:
    return 0 if a < 4 and b < 4 and 0 < spK(m) and 0 <= spD(m) and n < ndn() and nds(n) == s and ndx(0, n) <= 0 and shR(s) + spD(m) <= ndz(1, n) and (shR(s) == 0 and 0 <= ndx(1, n) and ndz(0, n) <= 0 or spD(m) <= ndx(1, n) and ndz(0, n) <= -spD(m)) and jbad(shj(s, 0), 2, 3, 3, 3, 0, 0, 0, shk(s) - spk(m, 2, a, b)) == 0 and jbad(shj(s, 1), a, b, 3, 3, shR(s), 0, 0, shk(s) - spk(m, 2, a, b)) == 0 and jcost(shj(s, 0)) + jcost(shj(s, 1)) + spc(m, 2, a, b) <= shE(s) else 1
assert all(shbad(s, shm(s), shroot(s), sha(s, 0), sha(s, 1)) == 0 for s in range(shn()))
def kF() -> Real: ...
def farE() -> Real: ...
def fari(a: Nat, i: Nat) -> Nat: ...
def farbad(a: Nat, b: Nat, m: Nat, s: Nat, j: Nat) -> Nat:
    return 0 if 0 < spK(m) and s < shn() and sha(s, 0) == b and sha(s, 1) == 3 and shR(s) == 0 and jbad(j, a, 3, 3, 3, 0, 0, 0, shk(s)) == 0 and shk(s) + spk(m, a, b, 2) <= kF() and jcost(j) + shE(s) + spc(m, a, b, 2) <= farE() else 1
assert farbad(0, 1, fari(0, 0), fari(0, 1), fari(0, 2)) == 0 and farbad(1, 0, fari(1, 0), fari(1, 1), fari(1, 2)) == 0

# Onsager's inequality for the kernel gv(6, .), scale by scale, and the inequalities on the half line.
def oq0(s: Nat, A: Nat, m: Nat) -> Real: ...
def ov0(m: Nat) -> Real: ...
def of0(s: Nat) -> Real: ...
def ocs(A: Nat) -> Real: ...
def opc(A: Nat) -> Real: ...
def msh(c: Real, h: Real, i: Nat) -> Real:
    return c * (exp(real(i) * h) - 1)
def oZ(A: Nat) -> Real:
    return 5 - 2 * real(A)
def ocl(b: Real, v: Real, y: Real) -> Real:
    return exp(-(b * y) / (1 + b * v)) / sqrt(1 + b * v) ** 3
def oPhi(s: Nat, A: Nat, y: Real) -> Real:
    return sum(abs(oq0(s, A, m)) * ocl(gx(6, s), abs(ov0(m)), y) for m in range(8))
def ohub(f0: Real, f: Real, x: Real) -> Real:
    return f * x - (f ** 2 - f0 ** 2) / 2
def oscr(f0: Real, x: Real) -> Real:
    return ohub(f0, max(f0, min(x, 1)), x)
def oG(A: Nat, y: Real) -> Real:
    return sum(gc(6, s) * oscr(of0(s), oPhi(s, A, y)) for s in range(gn(6))) + 0.99982 * (gv(A, y) + ocs(A))
def oC1(s: Nat, A: Nat, B: Nat, y: Real) -> Real:
    return sum(abs(oq0(s, A, m)) * ocl(gx(6, s), abs(ov0(m)) + abs(ov0(l)), y) * abs(oq0(s, B, l)) for m in range(8) for l in range(8))
def oC(A: Nat, B: Nat, y: Real) -> Real:
    return sum(gc(6, s) * oC1(s, A, B, y) for s in range(gn(6)))
def oF(A: Nat, y: Real) -> Real:
    return oC(A, 2, y) + 2 * 0.99982 * gv(4 + A, y)
assert all(0 <= of0(s) and of0(s) <= 1 for s in range(gn(6)))
assert all(0 <= ocs(A) and oZ(A) <= msh(0.000001, 0.0001, 280000) * (0.99982 * ocs(A)) for A in range(3))
@table(3, 17500)
def oGt(A: Nat, j: Nat) -> Real:
    return oG(A, msh(0.000001, 0.0001, 16 * j + 16) ** 2)
assert all(msh(0.000001, 0.0001, i + 1) * (oZ(A) - msh(0.000001, 0.0001, i) * oGt(A, i // 16)) <= 0.0000025 * oZ(A) or msh(0.000001, 0.0001, i + 1) * (oZ(A) - msh(0.000001, 0.0001, i) * oG(A, msh(0.000001, 0.0001, i + 1) ** 2)) <= 0.0000025 * oZ(A) for A in range(3) for i in range(280000))
assert all(oF(A, msh(0.01, 0.0005, 30000) ** 2) <= opc(A) for A in range(2))
@table(2, 1875)
def oFt(A: Nat, j: Nat) -> Real:
    return oF(A, msh(0.01, 0.0005, 16 * j) ** 2)
assert all(oFt(A, i // 16) <= oZ(A) / msh(0.01, 0.0005, i + 1) + opc(A) or oF(A, msh(0.01, 0.0005, i) ** 2) <= oZ(A) / msh(0.01, 0.0005, i + 1) + opc(A) for A in range(2) for i in range(30000))

# The short-range remainder of the repulsion between the two core electrons.
def pJ(C: Nat) -> Real: ...
def pG() -> Real: ...
def ptwo0(p: Real, q: Real, b: Real) -> Real:
    return gvol(q + b) * gvol(p + q * b / (q + b))
def ptwo(C: Nat, r: Nat, n: Nat, b: Real) -> Real:
    return sum(pco(C, 0, i) * pco(C, r, j) * (pco(C, 0, k) * pco(C, r, l)) * ptwo0(pex(C, 0, i) + pex(C, r, j), pex(C, 0, k) + pex(C, r, l), b) for i in range(3) for j in range(n) for k in range(3) for l in range(n))
def pgam(C: Nat, y: Real) -> Real:
    return sum(pco(C, 2, i) * exp(-pex(C, 2, i) * y) for i in range(5))
@table(2)
def pxx(C: Nat) -> Real:
    return sum(pco(C, 2, i) * pco(C, 2, j) * ptwo(C, 0, 3, pex(C, 2, i) + pex(C, 2, j)) for i in range(5) for j in range(5)) + 2 * pz(C) * sum(pco(C, 2, i) * ptwo(C, 1, 7, pex(C, 2, i)) for i in range(5)) + pz(C) ** 2 * (nph(C) * nph(C))
def pXm(C: Nat) -> Real:
    return 2 * 0.99982 * (uroot(avnorm(C, 0)) * uroot(avnorm(C, 1))) - pxx(C) / pN(C)
def pS(y: Real) -> Real:
    return sum(pco(0, 0, i) * pco(1, 0, j) * gvol(pex(0, 0, i) + pex(1, 0, j)) * exp(-(pex(0, 0, i) * pex(1, 0, j) / (pex(0, 0, i) + pex(1, 0, j))) * y) for i in range(3) for j in range(3))
def psig(y: Real) -> Real:
    return min(pG() * pS(y) ** 2 / (pJ(0) * pJ(1)), 1)
def pker(C: Nat, a: Real, b: Real) -> Real:
    return pgam(C, a ** 2) ** 2 / gv(7 + C, b ** 2) + gv(6, a ** 2)
assert all(0 < pJ(C) and 0 < pnu(C) and nph(C) <= 1 and pJ(C) ** 2 + pz(C) ** 2 / pnu(C) <= pN(C) and sum(gc(7 + C, i) * ptwo(C, 0, 3, gx(7 + C, i)) for i in range(gn(7 + C))) <= pJ(C) ** 2 and 0 <= pXm(C) for C in range(2))
assert all(0 <= pco(C, 0, i) for C in range(2) for i in range(3))
assert all(0 <= pco(C, 2, i) for C in range(2) for i in range(5))
assert 0 <= pG() and gv(7, 0) * gv(8, 0) <= pG() ** 2
assert all(0 < gn(7 + C) and gx(7 + C, 0) == 0 and 0 < gc(7 + C, 0) and pgam(C, msh(0.001, 0.0001, 160000) ** 2) ** 2 / gc(7 + C, 0) + gv(6, msh(0.001, 0.0001, 160000) ** 2) <= 0.00002 for C in range(2))
assert all(pker(C, msh(0.001, 0.0001, i), msh(0.001, 0.0001, i + 1)) <= 1 / msh(0.001, 0.0001, i + 1) + 0.00002 for C in range(2) for i in range(160000))

# From the one-electron bounds to the energy, and interpolation in the distance between the heavy nuclei.
def mn() -> Nat: ...
def ms0(i: Nat) -> Real: ...
def mLow() -> Real: ...
def mcon() -> Real: ...
def mX() -> Real: ...
def mpair(r: Real) -> Real:
    return oC(0, 1, r ** 2) + psig(r ** 2) * mX()
def meb(k: Real, E: Real) -> Real:
    return -mcon() - 0.99982 * (10 * k + 2 * E)
def mR(i: Nat) -> Real:
    return shR(i) if i < mn() else spD(fari(0, 0)) + spD(fari(1, 0))
def mE(i: Nat) -> Real:
    return (meb(shk(i), shE(i)) if i < mn() else meb(kF(), farE())) + 15 / mR(i) - mpair(mR(i))
assert 5 * sum(gc(6, s) * of0(s) ** 2 for s in range(gn(6))) + (oC(0, 0, 0) + oC(1, 1, 0) + oC(2, 2, 0)) / 2 + 0.0009 + 9.9982 * (ocs(0) + ocs(1) + ocs(2)) + opc(0) + opc(1) + pxx(0) / pN(0) + pxx(1) / pN(1) <= mcon()
assert pXm(0) + pXm(1) <= mX()
assert all(i < shn() and sha(i, 0) == 0 and sha(i, 1) == 1 and mLow() * (2 * ms0(i) * mR(i) - ms0(i) ** 2) <= mR(i) ** 2 * mE(i) and mLow() * (2 * ms0(i) * mR(i + 1) - ms0(i) ** 2) <= mR(i + 1) ** 2 * mE(i + 1) for i in range(mn()))
assert all(0 < mR(i) for i in range(mn() + 1))
assert mLow() <= 0 and 0 <= mE(0) and 0 <= spD(fari(0, 0)) and 0 <= spD(fari(1, 0)) and mLow() <= meb(kF(), farE()) - mpair(mR(mn()) + msh(1, 0.002, 6000))
assert all(mLow() <= meb(kF(), farE()) + 15 / (mR(mn()) + msh(1, 0.002, i + 1)) - mpair(mR(mn()) + msh(1, 0.002, i)) for i in range(6000))

# The upper bound: configuration interaction in orbitals made of floating spherical Gaussians.
def uM() -> Nat: ...
def un() -> Nat: ...
def unp() -> Nat: ...
def und() -> Nat: ...
def uhp() -> Nat: ...
def uE() -> Real: ...
def ue(p: Nat) -> Real: ...
def ux(p: Nat, k: Nat) -> Real: ...
def uz(a: Nat) -> Real: ...
def uco(i: Nat, p: Nat) -> Real: ...
def upid(p: Nat, q: Nat) -> Nat: ...
def upp(m: Nat) -> Nat: ...
def upq(m: Nat) -> Nat: ...
def udm(i: Nat) -> Nat: ...
def udc(i: Nat) -> Real: ...
def uht(m: Nat) -> Nat: ...
@table(uM(), uM())
def uS(p: Nat, q: Nat) -> Real:
    return prod(qm_overlap(ue(p), ux(p, k), 0, ue(q), ux(q, k), 0) for k in range(3))
@table(uM(), uM())
def uK(p: Nat, q: Nat) -> Real:
    return prod(qm_product(ue(p), ux(p, k), 0, ue(q), ux(q, k), 0, 0) for k in range(3))
@table(uM(), uM(), 3)
def uC(p: Nat, q: Nat, k: Nat) -> Real:
    return (ue(p) * ux(p, k) + ue(q) * ux(q, k)) / (ue(p) + ue(q))
def unuc(p: Nat, q: Nat, z: Real) -> Real:
    return 2 * pi / (ue(p) + ue(q)) * (uK(p, q) * boys(0, (ue(p) + ue(q)) * (uC(p, q, 0) ** 2 + uC(p, q, 1) ** 2 + (uC(p, q, 2) - z) ** 2)))
@table(uM(), uM())
def uh0(p: Nat, q: Nat) -> Real:
    return sum(prod(qm_slopes(ue(p), ux(p, j), 0, ue(q), ux(q, j), 0) if j == k else qm_overlap(ue(p), ux(p, j), 0, ue(q), ux(q, j), 0) for j in range(3)) for k in range(3)) / 2 - (5 * unuc(p, q, uz(0)) + 3 * unuc(p, q, uz(1)) + unuc(p, q, uz(2)))
def ueri(p: Nat, q: Nat, r: Nat, s: Nat) -> Real:
    a = ue(p) + ue(q)
    b = ue(r) + ue(s)
    return 2 * pi ** 2 * sqrt(pi / (a + b)) / (a * b) * (uK(p, q) * uK(r, s) * boys(0, a * b / (a + b) * ((uC(p, q, 0) - uC(r, s, 0)) ** 2 + (uC(p, q, 1) - uC(r, s, 1)) ** 2 + (uC(p, q, 2) - uC(r, s, 2)) ** 2)))
@table(un(), un())
def uW(i: Nat, j: Nat) -> Real:
    return sum(uco(j, p) * sum(uS(p, q) * uco(i, q) for q in range(uM())) for p in range(uM())) - sum(uW(k, j) * uW(k, i) / uW(k, k) for k in range(i))
@table(un(), uM())
def uU(i: Nat, p: Nat) -> Real:
    return (uco(i, p) - sum(uW(k, i) / sqrt(uW(k, k)) * uU(k, p) for k in range(i))) / sqrt(uW(i, i))
@table(un(), un())
def uh1(i: Nat, j: Nat) -> Real:
    return sum(uU(i, p) * uh0(p, q) * uU(j, q) for p in range(uM()) for q in range(uM()))
@table(unp(), unp())
def uG0(m: Nat, n: Nat) -> Real:
    return ueri(upp(m), upq(m), upp(n), upq(n)) if n <= m else 0
@table(unp(), un(), uM())
def uG1(m: Nat, l: Nat, r: Nat) -> Real:
    return sum(uU(l, s) * (uG0(m, upid(r, s)) if upid(r, s) <= m else uG0(upid(r, s), m)) for s in range(uM()))
@table(unp(), un(), un())
def uG2(m: Nat, k: Nat, l: Nat) -> Real:
    return sum(uU(k, r) * uG1(m, l, r) for r in range(uM()))
@table(un(), un(), un(), uM())
def uG3(k: Nat, l: Nat, j: Nat, p: Nat) -> Real:
    return sum(uU(j, q) * uG2(upid(p, q), k, l) for q in range(uM()))
@table(un(), un(), un(), un())
def uG4(i: Nat, j: Nat, k: Nat, l: Nat) -> Real:
    return sum(uU(i, p) * uG3(k, l, j, p) for p in range(uM()))
@table(64)
def upw(p: Nat) -> Nat:
    return 2 ** p
def ubit(m: Nat, p: Nat) -> Nat:
    return m // upw(p) % 2
def uph(m: Nat, p: Nat) -> Real:
    return 1 if sum(ubit(m, q) for q in range(p)) % 2 == 0 else -1
def uhit(m: Nat) -> Nat:
    return 1 if uht(m % uhp()) < und() and udm(uht(m % uhp())) == m else 0
def uv(m: Nat) -> Real:
    return udc(uht(m % uhp())) if uhit(m) == 1 else 0
def uone(m: Nat, p: Nat) -> Real:
    return sum(uh1(p // 2, q // 2) * (uph(m, q) * uv(m + upw(q))) if p % 2 == q % 2 and ubit(m, q) == 0 else 0 for q in range(2 * un()))
def ulast(m: Nat, p: Nat, r: Nat, s: Nat) -> Real:
    return sum(uG4(p // 2, q // 2, r // 2, s // 2) * (uph(m, q) * uv(m + upw(q))) if p % 2 == q % 2 and ubit(m, q) == 0 and uhit(m + upw(q)) == 1 else 0 for q in range(2 * un()))
def utwo(m: Nat, p: Nat, r: Nat) -> Real:
    return sum(uph(m, s) * ulast(m + upw(s), p, r, s) if r % 2 == s % 2 and ubit(m, s) == 0 else 0 for s in range(2 * un()))
def umid(m: Nat, p: Nat) -> Real:
    return sum(0 if ubit(m, r) == 0 else uph(m, r) * utwo(m - upw(r), p, r) for r in range(2 * un()))
def urow(m: Nat) -> Real:
    return sum(0 if ubit(m, p) == 0 else uph(m, p) * (uone(m - upw(p), p) + umid(m - upw(p), p) / 2) for p in range(2 * un()))
def unrm() -> Real:
    return sum(udc(i) * udc(i) for i in range(und()))
assert all(0 < ue(p) for p in range(uM()))
assert all(upp(upid(p, q)) == p and upq(upid(p, q)) == q or upp(upid(p, q)) == q and upq(upid(p, q)) == p for p in range(uM()) for q in range(uM()))
assert all(0 < uW(i, i) for i in range(un()))
assert all(uht(udm(i) % uhp()) == i and udm(i) // 2 ** un() < 2 ** un() and sum(1 if ubit(udm(i), p) == 1 and p % 2 == 0 else 0 for p in range(2 * un())) == 5 and sum(1 if ubit(udm(i), p) == 1 and p % 2 == 1 else 0 for p in range(2 * un())) == 5 for i in range(und()))
assert uz(2) < uz(0) and uz(0) < uz(1) and 0 < unrm()
assert (15 / (uz(1) - uz(0)) + 5 / (uz(0) - uz(2)) + 3 / (uz(1) - uz(2))) * unrm() + sum(udc(i) * urow(udm(i)) for i in range(und())) <= uE() * unrm()

assert -40.416 <= mLow() and uE() < -32.732
```

The certificate's arrays, by value or by size: pco: 2 × 3 × 7; pex0: 2 × 3 × 7; pz = [1.000443014383938, 0.9996059226406697]; pnu = [12.302821842834213, 2.640160738455122]; pN = [0.08976865017723329, 0.4228110133343024]; pJ = [0.09173031381255804, 0.21058172369143408]; pG = 0.040291775837606916; mX = 2.057226856158587; oq0: 19 × 3 × 8; ov0 = [0.0, 0.15, 0.4, 0.9, 1.8, 3.5, 7.0, 14.0]; of0: 19; ocs = [0.002041579843924849, 0.0012249481272951913, 0.0004083164199734633]; opc = [0.0021340766327321136, 0.00055417527771738]; mcon = 35.32062841037874; uM = 67; un = 28; unp = 2278; und = 5000; uhp = 4000037; uE = -32.7321; ue: 67; ux: 67 × 3; uz = [0.0, 4.0, -2.28125]; uco: 28 × 67; upid: 67 × 67; upp: 2278; upq: 2278; udm: 5000; udc: 5000; uht: 4000037; lvn = 7; lvi: 7 × 5; lvr: 7 × 2; gn = [16, 13, 10, 0, 16, 14, 19, 6, 3, 1, 2, 1, 2, 1, 3, 1, 3, 1, 3, 1, 3, 1, 4, 1, 4, 1, 6, 1, 6, 1, 7, 1, 7, 1, 10, 1, 10]; gc0: 37 × 19; ge0: 37 × 19; tn = [58, 58, 58, 88, 92, 92, 92, 15, 15, 31, 31, 31, 31, 31, 31, 31, 21, 21, 33, 37, 56, 56, 60, 60, 60, 0, 0, 0]; tw = [0, 0, 0, 0, 0, 0, 0, 24, 20, 12, 20, 24, 32, 28, 32, 28, 2, 2, 1, 1, 1, 1, 1, 1, 1, 3, 3, 3]; tC = [0, 0, 0, 0, 0, 0, 0, 2, 2, 2, 2, 2, 2, 2, 2, 2, 2, 2, 1, 1, 1, 1, 1, 1, 1, 3, 3, 3]; tm = [23, 23, 23, 39, 23, 23, 23, 5, 5, 14, 14, 14, 14, 14, 14, 14, 5, 5, 14, 14, 23, 23, 15, 15, 15, 0, 0, 0]; tk: 28; tpar: 28; td0: 28; tk0: 28; tsp: 28; rmn: 91; rmesh: 91 × 11250; rz: 91 × 11250; tcount = 28; tN: 28; tny = [58, 58, 57, 87, 85, 86, 86, 15, 15, 31, 31, 30, 30, 30, 30, 30, 19, 19, 32, 35, 41, 41, 51, 51, 52, 0, 0, 0]; tj = [7, 7, 7, 11, 16, 20, 24, 28, 31, 34, 38, 42, 46, 50, 54, 58, 62, 65, 68, 68, 72, 72, 76, 80, 84, 88, 89, 90]; tL = [3, 3, 3, 4, 3, 3, 3, 2, 2, 3, 3, 3, 3, 3, 3, 3, 2, 2, 3, 3, 3, 3, 3, 3, 3, 0, 0, 0]; tdl: 28; tcost: 28; tEd: 28 × 87; tEn: 28 × 126; tEi: 28 × 127 × 33; tE: 28 × 127 × 33; tHa: 28 × 126 × 727; tHb: 28 × 126 × 92; tpa: 28 × 2 × 92; tps = [13, 13, 13, 14, 18, 18, 18, 0, 0, 0, 0, 0, 0, 0, 0, 0, 0, 0, 9, 10, 11, 11, 15, 15, 15, 0, 0, 0]; tV: 28 × 92 × 92; tmaxa = 126; tmaxN = 727; cn: 55; cm: 55; cty: 55 × 3; cof: 55 × 3; cth: 55; cG: 55; cp: 55 × 2; cu: 55 × 2; ba: 55 × 175; bix: 55 × 175 × 3; fi: 55 × 111; fl: 55 × 111; ctt: 55; be0: 55 × 727; ….

## Proof

Comments that start with `-->` or `/->` are Lean's own output: what is new in the first goal and its hypotheses before the next tactic, apart from very long entries. In them, … is a subterm that hasn't changed since that goal or hypothesis was last shown.

```lean
-- Left out here: 1308 repetitive declarations (quad, quad_add, quad_sub, …, overlap_wave).
section
noncomputable section
namespace LB
open QM MeasureTheory Finset Real Numerics
lemma bad_iff {p : Prop} [Decidable p] : (if p then 0 else 1 : ℕ) = 0 ↔ p := by split_ifs <;> simp [*]
lemma gc_nn (s i : ℕ) : 0 ≤ gc s i := abs_nonneg _
lemma gx_nn (s i : ℕ) : 0 ≤ gx s i := abs_nonneg _
lemma pex_pos (C r i : ℕ) : 0 < pex C r i := lt_max_of_lt_right (by norm_num)
lemma avx_pos (C i : ℕ) : 0 < avx C i := by
  unfold avx xiex pex; /-> ⊢ 0 < if i < 315 then max (pex0 C 0 (i / 5 / 7 / 3)) 1e-3 + (max (pex0 C 0 (i / 5 / 7 % 3)) 1e-3 + max (pex0 C 1 (i / 5 % 7)) 1e-3) * max (pex0 C 2 (i % 5)) 1e-3 / (max (pex0 C 0 (i / 5 / 7 % 3)) 1e-3 + max (pex0 C 1 (i / 5 % 7)) 1e-3 + max (pex0 C 2 (i % 5)) 1e-3) else max (pex0 C 1 (i - 315)) 1e-3 -/ split_ifs <;> positivity
lemma gv_nn (s : ℕ) (y : ℝ) : 0 ≤ gv s y := sum_nonneg fun i _ => mul_nonneg (gc_nn _ _) (exp_pos _).le
lemma gv_anti (s : ℕ) {y z : ℝ} (h : y ≤ z) : gv s z ≤ gv s y :=
  sum_le_sum fun i _ => mul_le_mul_of_nonneg_left (exp_le_exp.2 (by nlinarith [gx_nn s i])) (gc_nn _ _)
@[fun_prop] lemma gv_cont (s : ℕ) : Continuous (gv s) := by unfold gv; /-> ⊢ Continuous fun y => ∑ i ∈ range (gn s), gc s i * rexp (-gx s i * y) -/ fun_prop

lemma slow_bdd {E : Type*} [NormedAddCommGroup E] [NormedSpace ℝ E] [MeasurableSpace E] {f : E → ℝ}
    (hf : Measurable f) (C : ℝ) (h : ∀ x, |f x| ≤ C) : Slow f :=
  ⟨hf, by first | exact ⟨0, C, by simpa using h⟩ | exact ⟨C, 0, by simpa using h⟩⟩

def ga (a : ℝ) (P : Space) : Fn := fun x => exp (-a * ‖x - P‖ ^ 2)
def GV (s : ℕ) (P : Space) : Fn := fun x => gv s (‖x - P‖ ^ 2)
lemma GV_eq (s : ℕ) (P x : Space) : GV s P x = ∑ i ∈ range (gn s), gc s i * ga (gx s i) P x := rfl
lemma ga_pos (a : ℝ) (P x : Space) : 0 < ga a P x := exp_pos _
lemma ga_mul (a b : ℝ) (P x : Space) : ga a P x * ga b P x = ga (a + b) P x := by
  simp only [ga, ← exp_add]; congr 1; ring
lemma ga_le {a : ℝ} (h : 0 ≤ a) (P x : Space) : ga a P x ≤ 1 :=
  exp_le_one_iff.2 (by nlinarith [sq_nonneg ‖x - P‖])
lemma slow_ga {a : ℝ} (h : 0 ≤ a) (P : Space) : Slow (ga a P) :=
  slow_bdd (by unfold ga; fun_prop) 1 fun x => by rw [abs_of_pos (ga_pos _ _ _)]; exact ga_le h _ _
@[fun_prop] lemma slow_gx (s i : ℕ) (P : Space) : Slow (ga (gx s i) P) := slow_ga (gx_nn _ _) _
lemma rapid_ga {a : ℝ} (h : 0 < a) (P : Space) : Rapid (ga a P) := by
  have := rapid_gto (A := P) (l := 0) h
  convert this using 1; ext x; simp [ga, gto]
@[fun_prop] lemma slow_GV (s : ℕ) (P : Space) : Slow (GV s P) :=
  slow_bdd (by unfold GV; fun_prop) (gv s 0) fun x => by
    --> ⊢ |GV s P x| ≤ gv s 0
    rw [GV, abs_of_nonneg (gv_nn _ _)]; /-> ⊢ gv s (‖x - P‖ ^ 2) ≤ gv s 0 -/ exact gv_anti _ (sq_nonneg _)

lemma int_prod (f : Fin 3 → ℝ → ℝ) : ∫ x : Space, ∏ k, f k (x k) = ∏ k, ∫ y, f k y := by
  rw [← integral_fintype_prod_volume_eq_prod]
  exact (EuclideanSpace.volume_preserving_symm_measurableEquiv_toLp (Fin 3)).integral_comp' (fun x => ∏ k, f k (x k))
lemma nsq (x P : Space) : ‖x - P‖ ^ 2 = ∑ k, (x k - P k) ^ 2 := by simp [EuclideanSpace.norm_sq_eq]
lemma ga_prod (a : ℝ) (P x : Space) : ga a P x = ∏ k, exp (-a * (x k - P k) ^ 2) := by
  rw [ga, nsq, mul_sum, exp_sum]
lemma int_ga (a : ℝ) (P : Space) : ∫ x, ga a P x = gvol a := by
  simp only [ga_prod]
  rw [int_prod fun k y => exp (-a * (y - P k) ^ 2)]
  simp only [integral_sub_right_eq_self (fun y => exp (-a * y ^ 2)), integral_gaussian]; simp [gvol]
lemma int_ga2 {a b : ℝ} (h : 0 < a + b) (P Q : Space) :
    ∫ x, ga a P x * ga b Q x = gvol (a + b) * ga (a * b / (a + b)) P Q := by
  rw [← int_ga (a + b) ((a + b)⁻¹ • (a • P + b • Q)), ← integral_mul_const]
  --> ⊢ ∫ (x : Space), ga a P x * ga b Q x = ∫ (a_1 : Space), ga (a + b) ((a + b)⁻¹ • (a • P + b • Q)) a_1 * ga (a * b / (a + b)) P Q
  congr 1; ext x; simp only [ga, ← exp_add, nsq, Fin.sum_univ_three]; congr 1
  --> x : Space  ⊢ (long)
  simp only [PiLp.smul_apply, PiLp.add_apply, smul_eq_mul]; field_simp; ring

def gsum (n : ℕ) (c e : ℕ → ℝ) (P : Space) : Fn := fun x => ∑ i ∈ range n, c i * ga (e i) P x
lemma rapid_gsum (n : ℕ) (c : ℕ → ℝ) {e : ℕ → ℝ} (h : ∀ i, 0 < e i) (P : Space) : Rapid (gsum n c e P) := by
  have := fun i => rapid_ga (h i) P
  --> this : ∀ (i : ℕ), Rapid (ga (e i) P)
  unfold gsum; /-> ⊢ Rapid fun x => ∑ i ∈ range n, c i * ga (e i) P x -/ fun_prop
lemma int_gsum2 (n m : ℕ) (c d : ℕ → ℝ) {e f : ℕ → ℝ} (he : ∀ i, 0 < e i) (hf : ∀ i, 0 < f i) (P Q : Space) :
    ∫ x, gsum n c e P x * gsum m d f Q x =
      ∑ i ∈ range n, ∑ j ∈ range m, c i * d j * gvol (e i + f j) * ga (e i * f j / (e i + f j)) P Q := by
  unfold gsum
  --> ⊢ ∫ (x : Space), (∑ i ∈ range n, c i * ga (e i) P x) * ∑ i ∈ range m, d i * ga (f i) Q x = …
  rw [integral_sum_mul_sum]
  --> ⊢ ∑ i ∈ range n, ∑ j ∈ range m, (c i * ∫ (x : Space), ga (e i) P x * ga (f j) Q x) * d j = …
  · refine sum_congr rfl fun i _ => sum_congr rfl fun j _ => ?_
    --> i : ℕ;  x✝¹ : i ∈ range n;  j : ℕ;  x✝ : j ∈ range m
    --> ⊢ (c i * ∫ (x : Space), ga (e i) P x * ga (f j) Q x) * d j = c i * d j * gvol (e i + f j) * ga (e i * f j / (e i + f j)) P Q
    rw [int_ga2 (add_pos (he i) (hf j))]; /-> ⊢ c i * (gvol (e i + f j) * ga (e i * f j / (e i + f j)) P Q) * d j = … -/ ring
  --> ⊢ ∀ i ∈ range n, ∀ j ∈ range m, Integrable (fun x => ga (e i) P x * ga (f j) Q x) volume
  · intro i _ j _; have := rapid_ga (he i) P; have := rapid_ga (hf j) Q; /-> i : ℕ;  a✝¹ : i ∈ range n;  j : ℕ;  a✝ : j ∈ range m;  this✝ : Rapid (ga (e i) P);  this : Rapid (ga (f j) Q) -/ fun_prop
lemma ga_self (a : ℝ) (P : Space) : ga a P P = 1 := by simp [ga]

def av (C s : ℕ) (P : Space) : Fn := gsum (avn C) (avc C (2 * (s : ℝ) - 1)) (avx C) P
@[fun_prop] lemma rapid_av (C s : ℕ) (P : Space) : Rapid (av C s P) := rapid_gsum _ _ (avx_pos C) _
def ip (f g : Fn) : ℝ := ∫ x, f x * g x
lemma ip_comm (f g : Fn) : ip f g = ip g f := by simp only [ip, mul_comm]
lemma ip_nn (f : Fn) : 0 ≤ ip f f := integral_nonneg fun x => mul_self_nonneg _
lemma ip_av (C s : ℕ) (P : Space) : ip (av C s P) (av C s P) = avnorm C s := by
  rw [ip, av, int_gsum2 _ _ _ _ (avx_pos C) (avx_pos C)]; /-> ⊢ ∑ i ∈ range (avn C), ∑ j ∈ range (avn C), avc C (2 * ↑s - 1) i * avc C (2 * ↑s - 1) j * gvol (avx C i + avx C j) * ga (avx C i * avx C j / (avx C i + avx C j)) P P = avnorm C s -/ simp [ga_self, avnorm]

def Tf (w f g : Fn) : ℝ := ∫ x, w x * (∑ k, pd (unit k) f x * pd (unit k) g x / 2)
def Wf (w f g : Fn) : ℝ := ∫ x, w x * (f x * g x)
def Af (k : ℝ) (f g : Fn) : ℝ := Tf (fun _ => 1) f g + k * ip f g
/-- What one atom subtracts from the one-body form. -/
def atm (w C : ℕ) (P : Space) (u : Fn) : ℝ := Wf (GV w P) u u - ip (av C 0 P) u * ip (av C 1 P) u

lemma Tf_nn {w : Fn} (h : ∀ x, 0 ≤ w x) (f : Fn) : 0 ≤ Tf w f f :=
  integral_nonneg fun x => mul_nonneg (h x) (sum_nonneg fun k _ => div_nonneg (mul_self_nonneg _) two_pos.le)
lemma Wf_nn {w : Fn} (h : ∀ x, 0 ≤ w x) (f : Fn) : 0 ≤ Wf w f f :=
  integral_nonneg fun x => mul_nonneg (h x) (mul_self_nonneg _)
lemma isForm_W {w : Fn} (h : Slow w) : IsForm Trial (Wf w) := isForm_potential (by fun_prop)
lemma isForm_ip : IsForm Trial ip := by
  convert isForm_W (w := fun _ => 1) (by fun_prop) using 1; ext f g; simp [ip, Wf]
lemma isForm_T {w : Fn} (h : Slow w) : IsForm Trial (Tf w) := by
  refine ⟨isForm_ip.toIsSubspace, fun f g _ _ => by simp only [Tf, mul_comm], fun u hu t f g hf hg => ?_⟩
  --> u : Space → ℝ;  hu : Trial u;  t : ℝ;  f g : Space → ℝ;  hf : Trial f;  hg : Trial g
  --> ⊢ Tf w u (t • f + g) = t * Tf w u f + Tf w u g
  unfold Tf
  --> ⊢ ∫ (x : Space), w x * ∑ k, pd (unit k) u x * pd (unit k) (t • f + g) x / 2 = (t * ∫ (x : Space), w x * ∑ k, pd (unit k) u x * pd (unit k) f x / 2) + ∫ (x : Space), w x * ∑ k, pd (unit k) u x * pd (unit k) g x / 2
  rw [← integral_const_mul, ← integral_add (by fun_prop) (by fun_prop)]
  --> ⊢ … = ∫ (a : Space), t * (w a * ∑ k, pd (unit k) u a * pd (unit k) f a / 2) + w a * ∑ k, pd (unit k) u a * pd (unit k) g a / 2
  refine integral_congr_ae ?_
  --> ⊢ (fun x => …) =ᵐ[volume] fun a => …
  filter_upwards [hf.ae_differentiableAt, hg.ae_differentiableAt] with x h1 h2
  --> x : Space;  h1 : DifferentiableAt ℝ f x;  h2 : DifferentiableAt ℝ g x
  --> ⊢ … = t * (w x * ∑ k, pd (unit k) u x * pd (unit k) f x / 2) + w x * ∑ k, pd (unit k) u x * pd (unit k) g x / 2
  have : t • f + g = fun x => t * f x + g x := rfl
  simp (disch := fun_prop) only [this, pd_add, pd_const_mul, Fin.sum_univ_three]; ring
lemma isForm_A (k : ℝ) : IsForm Trial (Af k) := (isForm_T (by fun_prop)).add (isForm_ip.mul k)

/-- The negative part of `q` has trace at most `c`. -/
def OB (q : Fn → ℝ) (c : ℝ) : Prop :=
  ∃ (n : ℕ) (f : Fin n → Fn), (∀ a, Rapid (f a)) ∧ ∑ a, ip (f a) (f a) ≤ c ∧ ∀ u, Trial u → 0 ≤ q u + ∑ a, ip (f a) u ^ 2
variable {q r : Fn → ℝ} {c d : ℝ}
lemma OB.mono (h : OB q c) (hq : ∀ u, Trial u → q u ≤ r u) (hc : c ≤ d) : OB r d := by
  obtain ⟨n, f, h1, h2, h3⟩ := h
  --> n : ℕ;  f : Fin n → Space → ℝ;  h1 : ∀ (a : Fin n), Rapid (f a);  h2 : ∑ a, ip (f a) (f a) ≤ c
  --> h3 : ∀ (u : Space → ℝ), Trial u → 0 ≤ q u + ∑ a, ip (f a) u ^ 2
  exact ⟨n, f, h1, h2.trans hc, fun u hu => by linarith [h3 u hu, hq u hu]⟩
lemma OB.zero : OB (fun _ => 0) 0 := ⟨0, ![], by simp, by simp, by simp⟩
lemma OB.sq {f : Fn} (h : Rapid f) : OB (fun u => -ip f u ^ 2) (ip f f) := ⟨1, fun _ => f, fun _ => h, by simp, by simp⟩
lemma OB.add (h : OB q c) (k : OB r d) : OB (fun u => q u + r u) (c + d) := by
  obtain ⟨n, f, h1, h2, h3⟩ := h
  --> n : ℕ;  f : Fin n → Space → ℝ;  h1 : ∀ (a : Fin n), Rapid (f a);  h2 : ∑ a, ip (f a) (f a) ≤ c
  --> h3 : ∀ (u : Space → ℝ), Trial u → 0 ≤ q u + ∑ a, ip (f a) u ^ 2
  obtain ⟨m, g, k1, k2, k3⟩ := k
  --> m : ℕ;  g : Fin m → Space → ℝ;  k1 : ∀ (a : Fin m), Rapid (g a);  k2 : ∑ a, ip (g a) (g a) ≤ d
  --> k3 : ∀ (u : Space → ℝ), Trial u → 0 ≤ r u + ∑ a, ip (g a) u ^ 2
  refine ⟨n + m, Fin.append f g, Fin.addCases (by simpa) (by simpa), ?_, fun u hu => ?_⟩ <;>
    simp only [Fin.sum_univ_add, Fin.append_left, Fin.append_right]
  --> ⊢ ∑ x, ip (f x) (f x) + ∑ x, ip (g x) (g x) ≤ c + d
  · linarith
  --> u : Space → ℝ;  hu : Trial u  ⊢ 0 ≤ q u + r u + (∑ x, ip (f x) u ^ 2 + ∑ x, ip (g x) u ^ 2)
  · linarith [h3 u hu, k3 u hu]
lemma ip_smul (t : ℝ) (f g : Fn) : ip (fun x => t * f x) g = t * ip f g := by simp only [ip, mul_assoc, integral_const_mul]
lemma OB.smul (h : OB q c) {t : ℝ} (ht : 0 ≤ t) : OB (fun u => t * q u) (t * c) := by
  obtain ⟨n, f, h1, h2, h3⟩ := h
  --> n : ℕ;  f : Fin n → Space → ℝ;  h1 : ∀ (a : Fin n), Rapid (f a);  h2 : ∑ a, ip (f a) (f a) ≤ c
  --> h3 : ∀ (u : Space → ℝ), Trial u → 0 ≤ q u + ∑ a, ip (f a) u ^ 2
  refine ⟨n, fun a x => √t * f a x, fun a => by fun_prop, ?_, fun u hu => ?_⟩
  --> ⊢ ∑ a, ip ((fun a x => √t * f a x) a) ((fun a x => √t * f a x) a) ≤ t * c
  · have (a : Fin n) : ip (fun x => √t * f a x) (fun x => √t * f a x) = t * ip (f a) (f a) := by
      rw [ip_smul, ip_comm, ip_smul, ← mul_assoc, mul_self_sqrt ht]
    simp only [this, ← mul_sum]; /-> ⊢ t * ∑ i, ip (f i) (f i) ≤ t * c -/ gcongr
  --> u : Space → ℝ;  hu : Trial u  ⊢ 0 ≤ (fun u => t * q u) u + ∑ a, ip ((fun a x => √t * f a x) a) u ^ 2
  · simp only [ip_smul, mul_pow, sq_sqrt ht, ← mul_sum, ← mul_add]; /-> ⊢ 0 ≤ t * (q u + ∑ i, ip (f i) u ^ 2) -/ exact mul_nonneg ht (h3 u hu)
lemma OB.sum {ι : Type*} (s : Finset ι) {q : ι → Fn → ℝ} {c : ι → ℝ} (h : ∀ i ∈ s, OB (q i) (c i)) :
    OB (fun u => ∑ i ∈ s, q i u) (∑ i ∈ s, c i) := by
  classical
  induction s using Finset.induction with
  --> h : ∀ i ∈ ∅, OB (q i) (c i)  ⊢ OB (fun u => ∑ i ∈ ∅, q i u) (∑ i ∈ ∅, c i)
  | empty => simpa using OB.zero
  --> a : ι;  ha : a ∉ s;  ih : (∀ i ∈ s, OB (q i) (c i)) → OB (fun u => ∑ i ∈ s, q i u) (∑ i ∈ s, c i)
  --> h : ∀ i ∈ insert a s, OB (q i) (c i)  ⊢ OB (fun u => ∑ i ∈ insert a s, q i u) (∑ i ∈ insert a s, c i)
  | insert a s ha ih => simp only [sum_insert ha]; /-> ⊢ OB (fun u => q a u + ∑ i ∈ s, q i u) (c a + ∑ i ∈ s, c i) -/ exact (h a (by simp)).add (ih fun i hi => h i (by simp [hi]))
lemma uroot_pos (x : ℝ) : 0 < uroot x := by unfold uroot; /-> ⊢ 0 < √(|x| + 1e-12) -/ positivity
lemma uroot_sq (x : ℝ) : x ≤ uroot x ^ 2 := by
  unfold uroot; rw [sq_sqrt (by positivity)]; /-> ⊢ x ≤ |x| + 1e-12 -/ exact le_add_of_le_of_nonneg (le_abs_self x) (by norm_num)
lemma OB.prod {a b : Fn} (ha : Rapid a) (hb : Rapid b) :
    OB (fun u => -|ip a u * ip b u|) (uroot (ip a a) * uroot (ip b b)) := by
  have p := uroot_pos (ip a a); have q := uroot_pos (ip b b)
  --> p : 0 < uroot (ip a a);  q : 0 < uroot (ip b b)
  have A := (OB.sq ha).mono (fun _ _ => le_rfl) (uroot_sq _)
  --> A : OB (fun x => -ip a x ^ 2) (uroot (ip a a) ^ 2)
  have B := (OB.sq hb).mono (fun _ _ => le_rfl) (uroot_sq _)
  --> B : OB (fun x => -ip b x ^ 2) (uroot (ip b b) ^ 2)
  generalize uroot (ip a a) = x at *; generalize uroot (ip b b) = y at *
  --> x : ℝ;  p : 0 < x;  A : OB (fun x => -ip a x ^ 2) (x ^ 2);  y : ℝ;  q : 0 < y
  --> B : OB (fun x => -ip b x ^ 2) (y ^ 2)  ⊢ OB (fun u => -|ip a u * ip b u|) (x * y)
  refine ((A.smul (t := y / x / 2) (by positivity)).add (B.smul (t := x / y / 2) (by positivity))).mono (fun u _ => ?_) (le_of_eq (by field_simp; /-> ⊢ 1 + 1 = 2 -/ ring))
  --> u : Space → ℝ;  x✝ : Trial u
  --> ⊢ y / x / 2 * -ip a u ^ 2 + x / y / 2 * -ip b u ^ 2 ≤ -|ip a u * ip b u|
  rw [abs_mul, ← sq_abs (ip a u), ← sq_abs (ip b u)]
  --> ⊢ y / x / 2 * -|ip a u| ^ 2 + x / y / 2 * -|ip b u| ^ 2 ≤ -(|ip a u| * |ip b u|)
  generalize |ip a u| = s; generalize |ip b u| = t
  --> s t : ℝ  ⊢ y / x / 2 * -s ^ 2 + x / y / 2 * -t ^ 2 ≤ -(s * t)
  have : y / x / 2 * -s ^ 2 + x / y / 2 * -t ^ 2 = -(s * t) - (y * s - x * t) ^ 2 / (2 * x * y) := by field_simp; /-> ⊢ -(y ^ 2 * s ^ 2) + -(x ^ 2 * t ^ 2) = -(y * x * 2 * s * t) - (y * s - x * t) ^ 2 -/ ring
  rw [this]; /-> ⊢ -(s * t) - (y * s - x * t) ^ 2 / (2 * x * y) ≤ -(s * t) -/ exact sub_le_self _ (by positivity)
end LB
end
end

-- Module Abs
section
noncomputable section
namespace LB
open QM MeasureTheory Finset Real Numerics
section
variable {V : Type*} [AddCommGroup V] [Module ℝ V]
abbrev BF (V : Type*) [AddCommGroup V] [Module ℝ V] := V →ₗ[ℝ] V →ₗ[ℝ] ℝ
structure PosF (A : BF V) : Prop where
  sy : ∀ f g, A f g = A g f
  nn : ∀ f, 0 ≤ A f f
variable {A W : BF V}
lemma PosF.two (h : PosF A) {t : ℝ} (ht : 0 < t) (g v : V) : 2 * A g v ≤ t * A v v + A g g / t := by
  have := h.nn (t • v - g)
  --> this : 0 ≤ (A (t • v - g)) (t • v - g)
  simp only [map_sub, map_smul, LinearMap.sub_apply, LinearMap.smul_apply, smul_eq_mul, h.sy v g] at this
  --> this : 0 ≤ t * (t * (A v) v - (A g) v) - (t * (A g) v - (A g) g)
  rw [← sub_le_iff_le_add', le_div_iff₀ ht]; /-> ⊢ (2 * (A g) v - t * (A v) v) * t ≤ (A g) g -/ nlinarith
lemma PosF.cs (h : PosF A) (g v : V) : A g v ^ 2 ≤ A g g * A v v := by
  have := discrim_le_zero (a := A v v) (b := 2 * A g v) (c := A g g) fun t => by
    --> t : ℝ  ⊢ 0 ≤ (A v) v * (t * t) + 2 * (A g) v * t + (A g) g
    have := h.nn (t • v + g)
    --> this : 0 ≤ (A (t • v + g)) (t • v + g)
    simp only [map_add, map_smul, LinearMap.add_apply, LinearMap.smul_apply, smul_eq_mul, h.sy v g] at this
    --> this : 0 ≤ t * (t * (A v) v + (A g) v) + (t * (A g) v + (A g) g)
    nlinarith
  --> this : discrim ((A v) v) (2 * (A g) v) ((A g) g) ≤ 0
  unfold discrim at this; /-> this : (2 * (A g) v) ^ 2 - 4 * (A v) v * (A g) g ≤ 0 -/ nlinarith
def lc (n : ℕ) (c : ℕ → ℝ) (b : ℕ → V) : V := ∑ i ∈ range n, c i • b i
lemma lc_left (A : BF V) (n : ℕ) (c : ℕ → ℝ) (b : ℕ → V) (v : V) : A (lc n c b) v = ∑ i ∈ range n, c i * A (b i) v := by
  simp [lc]
lemma lc_right (L : V →ₗ[ℝ] ℝ) (n : ℕ) (c : ℕ → ℝ) (b : ℕ → V) : L (lc n c b) = ∑ i ∈ range n, c i * L (b i) := by
  simp [lc]
lemma lc_map {U : Type*} [AddCommGroup U] [Module ℝ U] (L : V →ₗ[ℝ] U) (n : ℕ) (c : ℕ → ℝ) (b : ℕ → V) :
    L (lc n c b) = lc n c fun i => L (b i) := by simp [lc]
lemma lc_quad (A : BF V) (n : ℕ) (c : ℕ → ℝ) (b : ℕ → V) : A (lc n c b) (lc n c b) = quad n (fun i j => A (b i) (b j)) c := by
  rw [lc_left]; simp only [lc_right, quad, mul_sum]
  exact sum_congr rfl fun i _ => sum_congr rfl fun j _ => by ring
lemma PosF.proj (h : PosF A) (b : ℕ → V) (n : ℕ) : ∀ u, ∃ c v, u = lc n c b + v ∧ ∀ i < n, A (b i) v = 0 := by
  induction n with
  --> ⊢ ∀ (u : V), ∃ c v, u = lc 0 c b + v ∧ ∀ i < 0, (A (b i)) v = 0
  | zero => exact fun u => ⟨0, u, by simp [lc], by simp⟩
  | succ n ih =>
    --> ih : ∀ (u : V), ∃ c v, u = lc n c b + v ∧ ∀ i < n, (A (b i)) v = 0
    --> ⊢ ∀ (u : V), ∃ c v, u = lc (n + 1) c b + v ∧ ∀ i < n + 1, (A (b i)) v = 0
    intro u
    --> u : V
    obtain ⟨c, v, h1, h2⟩ := ih u
    --> c : ℕ → ℝ;  v : V;  h1 : u = lc n c b + v;  h2 : ∀ i < n, (A (b i)) v = 0
    obtain ⟨d, w, h3, h4⟩ := ih (b n)
    --> d : ℕ → ℝ;  w : V;  h3 : b n = lc n d b + w;  h4 : ∀ i < n, (A (b i)) w = 0
    obtain ⟨t, ht⟩ : ∃ t, A w v = t * A w w := by
      by_cases h0 : A w w = 0
      --> h0 : (A w) w = 0
      · exact ⟨0, by have := h.cs w v; rw [h0] at this; /-> this : (A w) v ^ 2 ≤ 0 * (A v) v  ⊢ (A w) v = 0 * (A w) w -/ nlinarith⟩
      --> h0 : ¬(A w) w = 0
      · exact ⟨A w v / A w w, by field_simp⟩
    have key : ∀ i < n, A (b i) (v - t • w) = 0 := fun i hi => by simp [h2 i hi, h4 i hi]
    refine ⟨fun i => if i = n then t else c i - t * d i, v - t • w, ?_, fun i hi => ?_⟩
    --> ⊢ u = lc (n + 1) (fun i => if i = n then t else c i - t * d i) b + (v - t • w)
    · have : lc (n + 1) (fun i => if i = n then t else c i - t * d i) b = lc n c b - t • lc n d b + t • b n := by
        simp only [lc, sum_range_succ, if_true, smul_sum, ← sum_sub_distrib]; congr 1
        --> ⊢ ∑ x ∈ range n, (if x = n then t else c x - t * d x) • b x = ∑ x ∈ range n, (c x • b x - t • d x • b x)
        exact sum_congr rfl fun i hi => by rw [if_neg (mem_range.1 hi).ne]; /-> i : ℕ;  hi : i ∈ range n  ⊢ (c i - t * d i) • b i = c i • b i - t • d i • b i -/ module
      rw [this, h3, h1]; /-> ⊢ lc n c b + v = lc n c b - t • lc n d b + t • (lc n d b + w) + (v - t • w) -/ module
    --> i : ℕ;  hi : i < n + 1  ⊢ (A (b i)) (v - t • w) = 0
    · rcases Nat.lt_succ_iff_lt_or_eq.1 hi with hi | rfl
      --> hi : i < n
      · exact key i hi
      --> ih : ∀ (u : V), ∃ c v, u = lc i c b + v ∧ ∀ i_1 < i, (A (b i_1)) v = 0;  h1 : u = lc i c b + v
      --> h2 : ∀ i_1 < i, (A (b i_1)) v = 0;  h3 : b i = lc i d b + w;  h4 : ∀ i_1 < i, (A (b i_1)) w = 0
      --> key : ∀ i_1 < i, (A (b i_1)) (v - t • w) = 0;  hi : i < i + 1
      · rw [h3, map_add, LinearMap.add_apply, lc_left, sum_eq_zero fun j hj => by rw [key j (mem_range.1 hj), mul_zero]]
        --> ⊢ 0 + (A w) (v - t • w) = 0
        simp [ht]
lemma PosF.bessel (h : PosF A) {n : ℕ} {b : ℕ → V} {k : ℝ} (hk : 0 < k)
    (hp : psd n fun i j => (if i = j then k else 0) - A (b i) (b j)) (v : V) : ∑ i ∈ range n, A (b i) v ^ 2 ≤ k * A v v := by
  have := sum_sq_le_of_projection (d := fun _ => k) (b := fun i => A (b i) v) (y := A v v) (fun c => by
    --> c : ℕ → ℝ  ⊢ 2 * ∑ i ∈ range n, c i * (A (b i)) v - quad n (fun i j => (A (b i)) (b j)) c ≤ (A v) v
    have := h.two one_pos (lc n c b) v
    --> this : 2 * (A (lc n c b)) v ≤ 1 * (A v) v + (A (lc n c b)) (lc n c b) / 1
    rw [lc_quad, lc_left] at this; linarith) hp
  --> this : ∑ i ∈ range n, (A (b i)) v ^ 2 / k ≤ (A v) v
  rwa [← sum_div, div_le_iff₀' hk] at this

lemma atom_abs (hW : PosF W) {t X : ℝ} (ht : 0 < t) {n : ℕ} {y : ℕ → V} {d : ℕ → ℝ} {v : V} (hd : ∀ i < n, 0 < d i)
    (h : (1 + t) * W v v + ∑ a ∈ range n, W (y a) v ^ 2 ≤ X)
    (hp : psd n fun i j => (if i = j then d i - t else 0) - W (y i) (y j)) (g : V) :
    W v v + 2 * W g v ≤ X + (W g g - ∑ a ∈ range n, W (y a) g * W (y a) g / d a) / t := by
  set b := fun a => W (y a) g / d a with hb
  have h1 := hW.two ht (g - lc n b y) v
  --> h1 : 2 * (W (g - lc n b y)) v ≤ t * (W v) v + (W (g - lc n b y)) (g - lc n b y) / t
  have h2 := quad_le hp b
  --> h2 : quad n (fun i j => (W (y i)) (y j)) b ≤ quad n (fun i j => if i = j then d i - t else 0) b
  rw [← lc_quad, quad_diagonal] at h2
  --> h2 : (W (lc n b y)) (lc n b y) ≤ ∑ i ∈ range n, (d i - t) * b i ^ 2
  have h3 : 2 * W (lc n b y) v ≤ ∑ a ∈ range n, b a ^ 2 + ∑ a ∈ range n, W (y a) v ^ 2 := by
    rw [lc_left, mul_sum, ← sum_add_distrib]
    --> ⊢ ∑ i ∈ range n, 2 * (b i * (W (y i)) v) ≤ ∑ x ∈ range n, (b x ^ 2 + (W (y x)) v ^ 2)
    exact sum_le_sum fun a _ => by nlinarith [sq_nonneg (b a - W (y a) v)]
  have h4 : W (lc n b y) g = ∑ a ∈ range n, W (y a) g * W (y a) g / d a := by
    rw [lc_left]; /-> ⊢ ∑ i ∈ range n, b i * (W (y i)) g = ∑ a ∈ range n, (W (y a)) g * (W (y a)) g / d a -/ exact sum_congr rfl fun a _ => by simp only [hb]; /-> a : ℕ;  x✝ : a ∈ range n  ⊢ (W (y a)) g / d a * (W (y a)) g = (W (y a)) g * (W (y a)) g / d a -/ ring
  have h5 : W (lc n b y) (lc n b y) ≤ W (lc n b y) g - t * ∑ a ∈ range n, b a ^ 2 := by
    refine h2.trans (le_of_eq ?_)
    --> ⊢ ∑ i ∈ range n, (d i - t) * b i ^ 2 = (W (lc n b y)) g - t * ∑ a ∈ range n, b a ^ 2
    rw [h4, mul_sum, ← sum_sub_distrib]
    --> ⊢ ∑ i ∈ range n, (d i - t) * b i ^ 2 = ∑ x ∈ range n, ((W (y x)) g * (W (y x)) g / d x - t * b x ^ 2)
    exact sum_congr rfl fun a ha => by have := hd a (mem_range.1 ha); simp only [hb]; /-> a : ℕ;  ha : a ∈ range n;  this : 0 < d a  ⊢ (d a - t) * ((W (y a)) g / d a) ^ 2 = (W (y a)) g * (W (y a)) g / d a - t * ((W (y a)) g / d a) ^ 2 -/ field_simp
  have h6 : W (g - lc n b y) (g - lc n b y) / t + ∑ a ∈ range n, b a ^ 2 ≤ (W g g - W (lc n b y) g) / t := by
    rw [div_add' _ _ _ ht.ne']; gcongr
    --> ⊢ (W (g - lc n b y)) (g - lc n b y) + (∑ a ∈ range n, b a ^ 2) * t ≤ (W g) g - (W (lc n b y)) g
    simp only [map_sub, LinearMap.sub_apply, hW.sy g (lc n b y)]; /-> ⊢ (W g) g - (W (lc n b y)) g - ((W (lc n b y)) g - (W (lc n b y)) (lc n b y)) + (∑ a ∈ range n, b a ^ 2) * t ≤ (W g) g - (W (lc n b y)) g -/ linarith
  rw [← h4]
  --> ⊢ (W v) v + 2 * (W g) v ≤ X + ((W g) g - (W (lc n b y)) g) / t
  have : W (g - lc n b y) v = W g v - W (lc n b y) v := by simp
  linarith

lemma solver_abs (hA : PosF A) {Θ : BF V} (hΘ : PosF Θ) {W Λ : ℕ → BF V} (hW : ∀ C, PosF (W C)) {dl : ℕ → ℝ} {th tt : ℝ}
    (htt : 0 < tt) (hdl : ∑ C ∈ range 3, dl C + (1 + tt) * th ≤ 1) (g v : V) (hgv : A g v = 0) (hth : Θ v v ≤ th * A v v)
    (hyp : ∀ C < 3, ∀ g, W C v v + 2 * W C g v ≤ dl C * A v v + Λ C g g) (z : ℕ → V) :
    A g g - (1 + 1 / tt) * Θ g g - ∑ C ∈ range 3, (W C g g + Λ C (g - z C) (g - z C)) ≤
      A (g + v) (g + v) - Θ (g + v) (g + v) - ∑ C ∈ range 3, W C (g + v) (g + v) + 2 * ∑ C ∈ range 3, W C (z C) v := by
  have h0 := hyp 0 (by norm_num) (g - z 0)
  --> h0 : ((W 0) v) v + 2 * ((W 0) (g - z 0)) v ≤ dl 0 * (A v) v + ((Λ 0) (g - z 0)) (g - z 0)
  have h1 := hyp 1 (by norm_num) (g - z 1)
  --> h1 : ((W 1) v) v + 2 * ((W 1) (g - z 1)) v ≤ dl 1 * (A v) v + ((Λ 1) (g - z 1)) (g - z 1)
  have h2 := hyp 2 (by norm_num) (g - z 2)
  --> h2 : ((W 2) v) v + 2 * ((W 2) (g - z 2)) v ≤ dl 2 * (A v) v + ((Λ 2) (g - z 2)) (g - z 2)
  have h3 := hΘ.two htt g v
  --> h3 : 2 * (Θ g) v ≤ tt * (Θ v) v + (Θ g) g / tt
  have h4 := mul_le_mul_of_nonneg_right hdl (hA.nn v)
  --> h4 : (∑ C ∈ range 3, dl C + (1 + tt) * th) * (A v) v ≤ 1 * (A v) v
  have h5 := mul_le_mul_of_nonneg_left hth (by linarith : 0 ≤ 1 + tt)
  --> h5 : (1 + tt) * (Θ v) v ≤ (1 + tt) * (th * (A v) v)
  rw [div_eq_mul_one_div] at h3
  --> h3 : 2 * (Θ g) v ≤ tt * (Θ v) v + (Θ g) g * (1 / tt)
  simp only [sum_range_succ, sum_range_zero, map_sub, map_add, LinearMap.sub_apply, LinearMap.add_apply, hA.sy v g, hΘ.sy v g,
    fun C => (hW C).sy v g] at *
  --> hdl : 0 + dl 0 + dl 1 + dl 2 + (1 + tt) * th ≤ 1
  --> h0 : ((W 0) v) v + 2 * (((W 0) g) v - ((W 0) (z 0)) v) ≤ dl 0 * (A v) v + (((Λ 0) g) g - ((Λ 0) (z 0)) g - (((Λ 0) g) (z 0) - ((Λ 0) (z 0)) (z 0)))
  --> h1 : ((W 1) v) v + 2 * (((W 1) g) v - ((W 1) (z 1)) v) ≤ dl 1 * (A v) v + (((Λ 1) g) g - ((Λ 1) (z 1)) g - (((Λ 1) g) (z 1) - ((Λ 1) (z 1)) (z 1)))
  --> h2 : ((W 2) v) v + 2 * (((W 2) g) v - ((W 2) (z 2)) v) ≤ dl 2 * (A v) v + (((Λ 2) g) g - ((Λ 2) (z 2)) g - (((Λ 2) g) (z 2) - ((Λ 2) (z 2)) (z 2)))
  --> h4 : (0 + dl 0 + dl 1 + dl 2 + (1 + tt) * th) * (A v) v ≤ 1 * (A v) v  ⊢ (long)
  linarith
end

def TV : Submodule ℝ Fn where
  carrier := {f | Trial f}
  zero_mem' := isForm_ip.zero
  add_mem' := fun {f g} hf hg => by simpa using isForm_ip.closed 1 f g hf hg
  smul_mem' := fun t f hf => by simpa using isForm_ip.closed t f 0 hf isForm_ip.zero
def RV : Submodule ℝ Fn where
  carrier := {f | Rapid f}
  zero_mem' := Trial.rapid isForm_ip.zero
  add_mem' := fun {f g} (hf : Rapid f) (hg : Rapid g) => show Rapid fun x => f x + g x by fun_prop
  smul_mem' := fun t f (hf : Rapid f) => show Rapid fun x => t * f x by fun_prop
def mkBF {S : Submodule ℝ Fn} (Q : Fn → Fn → ℝ) (h : IsForm (· ∈ S) Q) : BF S :=
  have a (f g u : S) : Q f (g + u : S) = Q f g + Q f u := by simpa using h.linear f f.2 1 g u g.2 u.2
  have s (t : ℝ) (f g : S) : Q f (t • g : S) = t • Q f g := by
    have z : Q f 0 = 0 := by simpa using a f 0 0
    simpa [z] using h.linear f f.2 t g 0 g.2 S.zero_mem
  have c (f g : S) := h.symm f g f.2 g.2
  LinearMap.mk₂ ℝ (fun f g => Q f g) (fun f g u => by rw [c, a, c u, c u]) (fun t f g => by rw [c, s, c]) a s
def AB (k : ℝ) : BF TV := mkBF (Af k) (isForm_A k)
def WB (w : ℕ) (P : Space) : BF TV := mkBF (Wf (GV w P)) (isForm_W (slow_GV w P))
def TB (w : ℕ) (P : Space) : BF TV := mkBF (Tf (GV w P)) (isForm_T (slow_GV w P))
def IP : BF RV := mkBF ip ⟨⟨RV.zero_mem, fun t f g hf hg => RV.add_mem (RV.smul_mem t hf) hg⟩, fun f g _ _ => ip_comm f g,
  fun u (hu : Rapid u) t f g (hf : Rapid f) (hg : Rapid g) => by
    --> ⊢ ip u (t • f + g) = t * ip u f + ip u g
    unfold ip; rw [← integral_const_mul, ← integral_add (by fun_prop) (by fun_prop)]; congr 1; ext x; simp; /-> x : Space  ⊢ u x * (t * f x + g x) = t * (u x * f x) + u x * g x -/ ring⟩
def inc : TV →ₗ[ℝ] RV := Submodule.inclusion fun _ h => Trial.rapid h
def mulW (w : ℕ) (P : Space) : TV →ₗ[ℝ] RV where
  toFun f := ⟨fun x => GV w P x * f.1 x, by
    --> ⊢ (fun x => GV w P x * ↑f x) ∈ RV
    obtain ⟨f, (hf : Trial f)⟩ := f; show Rapid fun x => GV w P x * f x; /-> f : Space → ℝ;  hf : Trial f -/ fun_prop⟩
  map_add' f g := by ext x; /-> x : Space  ⊢ ↑⟨fun x => GV w P x * ↑(f + g) x, ⋯⟩ x = ↑(⟨fun x => GV w P x * ↑f x, ⋯⟩ + ⟨fun x => GV w P x * ↑g x, ⋯⟩) x -/ simp [mul_add]
  map_smul' t f := by ext x; simp; /-> x : Space  ⊢ GV w P x * (t * ↑f x) = t * (GV w P x * ↑f x) -/ ring
lemma IP_mulW (w : ℕ) (P : Space) (f g : TV) : IP (mulW w P f) (inc g) = WB w P f g :=
  integral_congr_ae (.of_forall fun _ => mul_assoc _ _ _)
lemma pos_IP : PosF IP := ⟨fun _ _ => ip_comm _ _, fun _ => ip_nn _⟩
lemma pos_W (w : ℕ) (P : Space) : PosF (WB w P) :=
  ⟨fun f g => (isForm_W (slow_GV w P)).symm f g f.2 g.2, fun _ => Wf_nn (fun _ => gv_nn _ _) _⟩
lemma pos_T (w : ℕ) (P : Space) : PosF (TB w P) :=
  ⟨fun f g => (isForm_T (slow_GV w P)).symm f g f.2 g.2, fun _ => Tf_nn (fun _ => gv_nn _ _) _⟩
lemma IP_le_A (k : ℝ) (v : TV) : k * IP (inc v) (inc v) ≤ AB k v v := le_add_of_nonneg_left (Tf_nn (fun _ => zero_le_one) _)
lemma pos_A {k : ℝ} (hk : 0 < k) : PosF (AB k) :=
  ⟨fun f g => (isForm_A k).symm f g f.2 g.2, fun f => (mul_nonneg hk.le (pos_IP.nn _)).trans (IP_le_A k f)⟩
lemma T_le_A {k : ℝ} (hk : 0 < k) (w : ℕ) (P : Space) (v : TV) : TB w P v v ≤ gv w 0 * AB k v v := by
  obtain ⟨f, (hf : Trial f)⟩ := v
  --> f : Space → ℝ;  hf : Trial f  ⊢ ((TB w P) ⟨f, hf⟩) ⟨f, hf⟩ ≤ gv w 0 * ((AB k) ⟨f, hf⟩) ⟨f, hf⟩
  show Tf _ f f ≤ _ * Af k f f
  --> ⊢ Tf (GV w P) f f ≤ gv w 0 * Af k f f
  refine le_trans ?_ (mul_le_mul_of_nonneg_left (le_add_of_nonneg_right (mul_nonneg hk.le (ip_nn f))) (gv_nn _ _))
  --> ⊢ Tf (GV w P) f f ≤ gv w 0 * Tf (fun x => 1) f f
  unfold Tf; rw [← integral_const_mul]
  --> ⊢ ∫ (x : Space), GV w P x * ∑ k, pd (unit k) f x * pd (unit k) f x / 2 ≤ ∫ (a : Space), gv w 0 * ((fun x => 1) a * ∑ k, pd (unit k) f a * pd (unit k) f a / 2)
  refine integral_mono (by fun_prop) (by fun_prop) fun x => ?_
  --> x : Space  ⊢ … ≤ gv w 0 * ((fun x => 1) x * ∑ k, pd (unit k) f x * pd (unit k) f x / 2)
  simp only [one_mul]
  --> ⊢ GV w P x * ∑ k, pd (unit k) f x * pd (unit k) f x / 2 ≤ gv w 0 * ∑ k, pd (unit k) f x * pd (unit k) f x / 2
  exact mul_le_mul_of_nonneg_right (gv_anti _ (sq_nonneg _)) (sum_nonneg fun k _ => div_nonneg (mul_self_nonneg _) two_pos.le)
lemma OB.swap (a b a' b' : RV) : OB (fun u => ip a u * ip b u - ip a' u * ip b' u)
    (uroot (IP (a - a') (a - a')) * uroot (IP b b) + uroot (IP a' a') * uroot (IP (b - b') (b - b'))) := by
  refine ((OB.prod (a - a').2 b.2).add (OB.prod a'.2 (b - b').2)).mono (fun u hu => ?_) le_rfl
  --> u : Space → ℝ;  hu : Trial u
  --> ⊢ -|ip (↑(a - a')) u * ip (↑b) u| + -|ip (↑a') u * ip (↑(b - b')) u| ≤ …
  have e (f g : RV) : ip (f - g : RV) u = ip f u - ip g u := by
    show IP (f - g) (inc ⟨u, hu⟩) = IP f (inc ⟨u, hu⟩) - IP g (inc ⟨u, hu⟩); simp
  simp only [e]
  --> ⊢ -|(ip (↑a) u - ip (↑a') u) * ip (↑b) u| + -|ip (↑a') u * (ip (↑b) u - ip (↑b') u)| ≤ …
  linarith [neg_abs_le ((ip a u - ip a' u) * ip b u), neg_abs_le (ip a' u * (ip b u - ip b' u))]
end LB
end
end

-- Module Rad
def Rad.Facts : Prop :=
  ((Numerics.«gn» (3 : ℕ)) = (0 : ℕ)) ∧
  True
section
noncomputable section
namespace LB
open QM MeasureTheory Finset Real Numerics
set_option maxHeartbeats 100000

def rden (w v : ℝ → ℝ) (l : ℕ) (R : ℝ → ℝ) (r : ℝ) : ℝ :=
  w r * ((r ^ 2 * deriv R r ^ 2 + l * (l + 1) * R r ^ 2) / 2) + r ^ 2 * v r * R r ^ 2
lemma rden_cont {w v R : ℝ → ℝ} (l : ℕ) (hw : Continuous w) (hv : Continuous v) (hR : Test R) : Continuous (rden w v l R) := by
  have := hR.1.continuous; have := hR.1.continuous_deriv (by simp)
  --> this✝ : Continuous R;  this : Continuous (deriv R)
  unfold rden; /-> ⊢ Continuous fun r => w r * ((r ^ 2 * deriv R r ^ 2 + ↑l * (↑l + 1) * R r ^ 2) / 2) + r ^ 2 * v r * R r ^ 2 -/ fun_prop
lemma ric_step {w v R : ℝ → ℝ} {l : ℕ} (hw : Continuous w) (hv : Continuous v) (hR : Test R) {a b y z th v0 : ℝ}
    (ha : 0 ≤ a) (hab : a < b) (h : rstepn a b y z th v0 l = 0) (hb : ∀ r ∈ Set.Icc a b, th ≤ w r ∧ v0 ≤ v r) :
    b * z * R b ^ 2 / 2 - a * y * R a ^ 2 / 2 ≤ ∫ r in a..b, rden w v l R r := by
  rw [rstepn, bad_iff] at h
  --> h : 0 < th ∧ max y z + max (a * ((z - y) / (b - a))) (b * ((z - y) / (b - a))) + max (y ^ 2) (z ^ 2) / th ≤ ↑l * (↑l + 1) * th + 2 * min (a ^ 2 * v0) (b ^ 2 * v0)
  obtain ⟨ht, h⟩ := h
  --> ht : 0 < th
  --> h : max y z + max (a * ((z - y) / (b - a))) (b * ((z - y) / (b - a))) + max (y ^ 2) (z ^ 2) / th ≤ ↑l * (↑l + 1) * th + 2 * min (a ^ 2 * v0) (b ^ 2 * v0)
  have hz : z = y + (z - y) / (b - a) * (b - a) := by have := (sub_pos.2 hab).ne'; field_simp; /-> this : b - a ≠ 0  ⊢ z = y + (z - y) -/ ring
  generalize (z - y) / (b - a) = s at *
  --> s : ℝ;  h : max y z + max (a * s) (b * s) + max (y ^ 2) (z ^ 2) / th ≤ …;  hz : z = y + s * (b - a)
  have D (r : ℝ) : HasDerivAt (fun r => r * (y + s * (r - a)) * R r ^ 2 / 2)
      (((y + s * (r - a) + r * s) * R r ^ 2 + 2 * r * (y + s * (r - a)) * R r * deriv R r) / 2) r := by
    have d := (hR.1.differentiable (by simp) r).hasDerivAt
    --> d : HasDerivAt R (deriv R r) r
    refine ((((hasDerivAt_id' r).fun_mul ((((hasDerivAt_id' r).sub_const a).const_mul s).const_add y)).fun_mul (d.fun_pow 2)).div_const 2).congr_deriv ?_
    --> ⊢ ((1 * (y + s * (r - a)) + r * (s * 1)) * R r ^ 2 + r * (y + s * (r - a)) * (↑2 * R r ^ (2 - 1) * deriv R r)) / 2 = … / 2
    simp; /-> ⊢ r * (y + s * (r - a)) * (2 * R r * deriv R r) = 2 * r * (y + s * (r - a)) * R r * deriv R r -/ ring
  have := intervalIntegral.sub_le_integral_of_hasDeriv_right_of_le (φ := rden w v l R) hab.le (fun r _ => (D r).continuousAt.continuousWithinAt)
    (fun r _ => (D r).hasDerivWithinAt) (rden_cont l hw hv hR).integrableOn_Icc fun r hr => by
      --> r : ℝ;  hr : r ∈ Set.Ioo a b
      --> ⊢ ((y + s * (r - a) + r * s) * R r ^ 2 + 2 * r * (y + s * (r - a)) * R r * deriv R r) / 2 ≤ rden w v l R r
      obtain ⟨h1, h2⟩ := hb r (Set.Ioo_subset_Icc_self hr)
      --> h1 : th ≤ w r;  h2 : v0 ≤ v r
      obtain ⟨r1, r2⟩ := hr
      --> r1 : a < r;  r2 : r < b
      have m : y ≤ y + s * (r - a) ∧ y + s * (r - a) ≤ z ∨ z ≤ y + s * (r - a) ∧ y + s * (r - a) ≤ y := by
        rcases le_total 0 s with k | k
        --> k : 0 ≤ s
        · left; /-> ⊢ y ≤ y + s * (r - a) ∧ y + s * (r - a) ≤ z -/ constructor <;> nlinarith
        --> k : s ≤ 0
        · right; /-> ⊢ z ≤ y + s * (r - a) ∧ y + s * (r - a) ≤ y -/ constructor <;> nlinarith
      generalize y + s * (r - a) = x at m
      --> x : ℝ;  m : y ≤ x ∧ x ≤ z ∨ z ≤ x ∧ x ≤ y
      --> ⊢ ((x + r * s) * R r ^ 2 + 2 * r * x * R r * deriv R r) / 2 ≤ rden w v l R r
      have k1 : x ≤ max y z := by rw [le_max_iff]; /-> ⊢ x ≤ y ∨ x ≤ z -/ tauto
      have k2 : r * s ≤ max (a * s) (b * s) := by
        rw [le_max_iff]; rcases le_total 0 s with k | k
        --> k : 0 ≤ s  ⊢ r * s ≤ a * s ∨ r * s ≤ b * s
        · right; /-> ⊢ r * s ≤ b * s -/ nlinarith
        --> k : s ≤ 0  ⊢ r * s ≤ a * s ∨ r * s ≤ b * s
        · left; /-> ⊢ r * s ≤ a * s -/ nlinarith
      have k3 : x ^ 2 / th ≤ max (y ^ 2) (z ^ 2) / th := by
        gcongr; rw [le_max_iff]; clear h hz k1 k2
        --> ⊢ x ^ 2 ≤ y ^ 2 ∨ x ^ 2 ≤ z ^ 2
        rcases m with ⟨_, _⟩ | ⟨_, _⟩ <;> rcases le_total 0 x with k | k <;> first | (left; nlinarith) | (right; nlinarith)
      have k4 : min (a ^ 2 * v0) (b ^ 2 * v0) ≤ r ^ 2 * v0 := by
        rw [min_le_iff]; rcases le_total 0 v0 with k | k
        --> k : 0 ≤ v0  ⊢ a ^ 2 * v0 ≤ r ^ 2 * v0 ∨ b ^ 2 * v0 ≤ r ^ 2 * v0
        · left; /-> ⊢ a ^ 2 * v0 ≤ r ^ 2 * v0 -/ gcongr <;> linarith
        --> k : v0 ≤ 0  ⊢ a ^ 2 * v0 ≤ r ^ 2 * v0 ∨ b ^ 2 * v0 ≤ r ^ 2 * v0
        · right; /-> ⊢ b ^ 2 * v0 ≤ r ^ 2 * v0 -/ exact mul_le_mul_of_nonpos_right (by gcongr <;> linarith) k
      have k5 := mul_le_mul_of_nonneg_right (show x + r * s + x ^ 2 / th ≤ l * (l + 1) * th + 2 * (r ^ 2 * v0) by linarith) (sq_nonneg (R r))
      --> k5 : (x + r * s + x ^ 2 / th) * R r ^ 2 ≤ (↑l * (↑l + 1) * th + 2 * (r ^ 2 * v0)) * R r ^ 2
      have k6 : 2 * r * x * R r * deriv R r ≤ x ^ 2 / th * R r ^ 2 + th * (r ^ 2 * deriv R r ^ 2) := by
        rw [← sub_nonneg]; refine (div_nonneg (sq_nonneg (x * R r - th * r * deriv R r)) ht.le).trans_eq ?_; field_simp; /-> ⊢ (x * R r - th * r * deriv R r) ^ 2 = x ^ 2 * R r ^ 2 + th ^ 2 * r ^ 2 * deriv R r ^ 2 - x * R r * th * r * deriv R r * 2 -/ ring
      calc _ ≤ th * ((r ^ 2 * deriv R r ^ 2 + l * (l + 1) * R r ^ 2) / 2) + r ^ 2 * v0 * R r ^ 2 := by linarith
        _ ≤ _ := by unfold rden; /-> ⊢ … ≤ w r * ((r ^ 2 * deriv R r ^ 2 + ↑l * (↑l + 1) * R r ^ 2) / 2) + r ^ 2 * v r * R r ^ 2 -/ gcongr
  --> this : b * (y + s * (b - a)) * R b ^ 2 / 2 - a * (y + s * (a - a)) * R a ^ 2 / 2 ≤ ∫ (y : ℝ) in a..b, rden w v l R y
  simpa [← hz] using this

abbrev ricok (j l : ℕ) (t0 : ℝ) (st : ℕ) (c : ℝ) (sp sm : ℕ) := ricbad j l t0 st c sp sm = 0
lemma ric_all (F : Rad.Facts) {j l st sp sm : ℕ} {t0 c : ℝ} (h0 : 0 ≤ t0) (h : ricok j l t0 st c sp sm) {R : ℝ → ℝ} (hR : Test R)
    (hn : ∀ i < (rmn j), rz j i < -2000 → R (rmesh j i) = 0) :
    0 ≤ radialEnergy (fun r => t0 + gv st (r ^ 2)) (fun r => c + gv sp (r ^ 2) - gv sm (r ^ 2)) l R := by
  simp only [ricok, ricbad, Nat.add_eq_zero_iff, bad_iff, sum_eq_zero_iff, mem_range] at h
  --> h : (((rmesh j 0 = 0 ∧ 0 ≤ rmesh j (rmn j)) ∧ ∀ i < rmn j, 0 ≤ rmesh j i ∧ rmesh j i < rmesh j (i + 1)) ∧ 0 ≤ rz j (rmn j) ∧ gv sm (rmesh j (rmn j) ^ 2) ≤ c) ∧ ∀ i < rmn j, rstepn (rmesh j i) (rmesh j (i + 1)) (rza j i) (rz j (i + 1)) (t0 + gv st (rmesh j (i + 1) ^ 2)) (c + gv sp (rmesh j (i + 1) ^ 2) - gv sm (rmesh j i ^ 2)) l = 0
  obtain ⟨⟨⟨⟨m0, m2⟩, m1⟩, h1, h2⟩, h3⟩ := h
  --> h3 : ∀ i < rmn j, rstepn (rmesh j i) (rmesh j (i + 1)) (rza j i) (rz j (i + 1)) (t0 + gv st (rmesh j (i + 1) ^ 2)) (c + gv sp (rmesh j (i + 1) ^ 2) - gv sm (rmesh j i ^ 2)) l = 0
  --> m1 : ∀ i < rmn j, 0 ≤ rmesh j i ∧ rmesh j i < rmesh j (i + 1);  m0 : rmesh j 0 = 0
  --> m2 : 0 ≤ rmesh j (rmn j);  h1 : 0 ≤ rz j (rmn j);  h2 : gv sm (rmesh j (rmn j) ^ 2) ≤ c
  set w := fun r : ℝ => t0 + gv st (r ^ 2); set v := fun r : ℝ => c + gv sp (r ^ 2) - gv sm (r ^ 2)
  --> ⊢ 0 ≤ radialEnergy w v l R
  have hw : Continuous w := by fun_prop
  have hv : Continuous v := by fun_prop
  have I : Integrable (rden w v l R) := (rden_cont l hw hv hR).integrable_of_hasCompactSupport <|
    hR.2.mono' fun r hr => by
      --> r : ℝ;  hr : r ∈ Function.support (rden w v l R)  ⊢ r ∈ tsupport R
      by_contra k
      --> k : r ∉ tsupport R  ⊢ False
      have : deriv R r = 0 := by by_contra k'; /-> k' : ¬deriv R r = 0  ⊢ False -/ exact k (support_deriv_subset k')
      simp [rden, this, image_eq_zero_of_notMem_tsupport k] at hr
  have key : ∀ n ≤ (rmn j), rmesh j n * rz j n * R (rmesh j n) ^ 2 / 2 ≤ ∫ r in (0 : ℝ)..rmesh j n, rden w v l R r := by
    intro n; induction n with
    --> ⊢ 0 ≤ rmn j → rmesh j 0 * rz j 0 * R (rmesh j 0) ^ 2 / 2 ≤ ∫ (r : ℝ) in 0..rmesh j 0, rden w v l R r
    | zero => simp [m0]
    | succ n ih =>
      --> n : ℕ
      --> ih : n ≤ rmn j → rmesh j n * rz j n * R (rmesh j n) ^ 2 / 2 ≤ ∫ (r : ℝ) in 0..rmesh j n, rden w v l R r
      --> ⊢ n + 1 ≤ rmn j → rmesh j (n + 1) * rz j (n + 1) * R (rmesh j (n + 1)) ^ 2 / 2 ≤ ∫ (r : ℝ) in 0..rmesh j (n + 1), rden w v l R r
      intro k
      --> k : n + 1 ≤ rmn j
      obtain ⟨a, b⟩ := m1 n k
      --> a : 0 ≤ rmesh j n;  b : rmesh j n < rmesh j (n + 1)
      have := ric_step hw hv hR a b (h3 n k) fun r hr => by
        --> r : ℝ;  hr : r ∈ Set.Icc (rmesh j n) (rmesh j (n + 1))
        --> ⊢ t0 + gv st (rmesh j (n + 1) ^ 2) ≤ w r ∧ c + gv sp (rmesh j (n + 1) ^ 2) - gv sm (rmesh j n ^ 2) ≤ v r
        have p : rmesh j n ^ 2 ≤ r ^ 2 := by gcongr; /-> ⊢ rmesh j n ≤ r -/ exact hr.1
        have q : r ^ 2 ≤ rmesh j (n + 1) ^ 2 := by gcongr; /-> ⊢ 0 ≤ r -/ exacts [a.trans hr.1, hr.2]
        simp only [w, v]; /-> ⊢ t0 + gv st (rmesh j (n + 1) ^ 2) ≤ t0 + gv st (r ^ 2) ∧ … ≤ c + gv sp (r ^ 2) - gv sm (r ^ 2) -/ constructor <;> linarith [gv_anti st q, gv_anti sp q, gv_anti sm p]
      --> this : rmesh j (n + 1) * rz j (n + 1) * R (rmesh j (n + 1)) ^ 2 / 2 - rmesh j n * rza j n * R (rmesh j n) ^ 2 / 2 ≤ ∫ (r : ℝ) in rmesh j n..rmesh j (n + 1), rden w v l R r
      rw [← intervalIntegral.integral_add_adjacent_intervals (b := rmesh j n) I.intervalIntegrable I.intervalIntegrable]
      --> ⊢ … ≤ (∫ (x : ℝ) in 0..rmesh j n, rden w v l R x) + ∫ (x : ℝ) in rmesh j n..rmesh j (n + 1), rden w v l R x
      have e : rmesh j n * rza j n * R (rmesh j n) ^ 2 = rmesh j n * rz j n * R (rmesh j n) ^ 2 := by
        unfold rza; split_ifs with z
        --> z : rz j n < -2000  ⊢ rmesh j n * 2000.0 * R (rmesh j n) ^ 2 = rmesh j n * rz j n * R (rmesh j n) ^ 2
        · simp [hn n k z]
        --> z : ¬rz j n < -2000
        --> ⊢ rmesh j n * rz j n * R (rmesh j n) ^ 2 = rmesh j n * rz j n * R (rmesh j n) ^ 2
        · rfl
      linarith [ih (by omega)]
  show 0 ≤ ∫ r in Set.Ioi 0, rden w v l R r
  rw [← intervalIntegral.integral_interval_add_Ioi (b := rmesh j (rmn j)) I.integrableOn I.integrableOn]
  --> ⊢ 0 ≤ (∫ (x : ℝ) in 0..rmesh j (rmn j), rden w v l R x) + ∫ (x : ℝ) in Set.Ioi (rmesh j (rmn j)), rden w v l R x ∂volume
  refine add_nonneg (le_trans (by positivity) (key _ le_rfl)) (setIntegral_nonneg measurableSet_Ioi fun r hr => ?_)
  --> r : ℝ;  hr : r ∈ Set.Ioi (rmesh j (rmn j))  ⊢ 0 ≤ rden w v l R r
  have p : rmesh j (rmn j) ^ 2 ≤ r ^ 2 := by gcongr; /-> ⊢ rmesh j (rmn j) ≤ r -/ exact le_of_lt hr
  have : 0 ≤ w r := add_nonneg h0 (gv_nn _ _)
  have : 0 ≤ v r := by simp only [v]; /-> ⊢ 0 ≤ c + gv sp (r ^ 2) - gv sm (r ^ 2) -/ linarith [gv_anti sm p, gv_nn sp (r ^ 2)]
  unfold rden; /-> ⊢ 0 ≤ w r * ((r ^ 2 * deriv R r ^ 2 + ↑l * (↑l + 1) * R r ^ 2) / 2) + r ^ 2 * v r * R r ^ 2 -/ positivity

def RQ (t0 : ℝ) (st : ℕ) (c : ℝ) (sp sm : ℕ) (P : Space) (f g : Fn) : ℝ :=
  t0 * Tf (fun _ => 1) f g + Tf (GV st P) f g + c * ip f g + Wf (GV sp P) f g - Wf (GV sm P) f g
lemma isForm_RQ (t0 : ℝ) (st : ℕ) (c : ℝ) (sp sm : ℕ) (P : Space) : IsForm Trial (RQ t0 st c sp sm P) :=
  (((((isForm_T (by fun_prop)).mul t0).add (isForm_T (slow_GV _ _))).add (isForm_ip.mul c)).add (isForm_W (slow_GV _ _))).sub (isForm_W (slow_GV _ _))
lemma rad_index (F : Rad.Facts) {j L st sp sm : ℕ} {t0 c : ℝ} (h0 : 0 ≤ t0) (h : ∀ l < L + 1, ricok (j + l) l t0 st c sp sm)
    (hL : rnode (j + L) = 0) (P : Space) :
    IndexLE Trial (fun f => RQ t0 st c sp sm P f f) (∑ l ∈ range L, (2 * l + 1) * rnode (j + l)) := by
  have Q := isForm_RQ t0 st c sp sm P
  --> Q : IsForm Trial (RQ t0 st c sp sm P)
  have S : IsSubspace (Test (E := Space)) := (isL2Form_form₁ (v := fun _ => 0) (by fun_prop)).test.1.toIsSubspace
  refine Q.indexLE_of_dense (Q.mono S fun f hf => by fun_prop) ?_ Approximates
    (fun f hf => hf.exists_approximates.imp fun F hF => ⟨hF, hF.test⟩) fun F f G g hF hG => ?_
  swap
  --> F : ℕ → Space → ℝ;  f : Space → ℝ;  G : ℕ → Space → ℝ;  g : Space → ℝ;  hF : Approximates F f
  --> hG : Approximates G g
  --> ⊢ Filter.Tendsto (fun m => RQ t0 st c sp sm P (F m) (G m)) Filter.atTop (nhds (RQ t0 st c sp sm P f g))
  · have V := hF.value.mul hG.value
    --> V : Converges (fun n x => F n x * G n x) fun x => f x * g x
    have T := Converges.sum univ fun (k : Fin 3) _ => ((hF.slope (unit k)).mul (hG.slope (unit k))).div_const 2
    --> T : Converges (fun n x => ∑ a, pd (unit a) (F n) x * pd (unit a) (G n) x / 2) fun x => ∑ a, pd (unit a) f x * pd (unit a) g x / 2
    exact (((((T.integral_mul (by fun_prop)).const_mul t0).add (T.integral_mul (by fun_prop))).add (V.integral.const_mul c)).add
      (V.integral_mul (by fun_prop))).sub (V.integral_mul (by fun_prop))
  --> ⊢ IndexLE Test (fun f => RQ t0 st c sp sm P f f) (∑ l ∈ range L, (2 * l + 1) * rnode (j + l))
  refine IndexLE.of_conditions S ((range L).sigma fun l => Icc (-l : ℤ) l ×ˢ (range (rmn (j + l))).filter fun i => rz (j + l) i < -2000)
    (fun a f => partialWave P a.1 a.2.1 f (rmesh (j + a.1) a.2.2)) (fun a _ t f g hf hg => ?_) ?_ fun f hf hn => ?_
  --> a : (_ : ℕ) × ℤ × ℕ
  --> x✝ : a ∈ (range L).sigma fun l => Icc (-↑l) ↑l ×ˢ {i ∈ range (rmn (j + l)) | rz (j + l) i < -2000}
  --> t : ℝ;  f g : Space → ℝ;  hf : Test f;  hg : Test g
  --> ⊢ (fun f => partialWave P a.fst a.snd.1 f (rmesh (j + a.fst) a.snd.2)) (t • f + g) = t * (fun f => partialWave P a.fst a.snd.1 f (rmesh (j + a.fst) a.snd.2)) f + (fun f => partialWave P a.fst a.snd.1 f (rmesh (j + a.fst) a.snd.2)) g
  · have := hf.1.continuous; have := hg.1.continuous
    --> this✝ : Continuous f;  this : Continuous g
    simp only [partialWave]
    --> ⊢ ∫ (ω : Space), solidHarmonic a.fst a.snd.1 ω * (t • f + g) (P + rmesh (j + a.fst) a.snd.2 • ω) ∂solidAngle = t * ∫ (ω : Space), solidHarmonic a.fst a.snd.1 ω * f (P + rmesh (j + a.fst) a.snd.2 • ω) ∂solidAngle + ∫ (ω : Space), solidHarmonic a.fst a.snd.1 ω * g (P + rmesh (j + a.fst) a.snd.2 • ω) ∂solidAngle
    rw [← integral_const_mul, ← integral_add (integrable_solidAngle (by fun_prop)) (integrable_solidAngle (by fun_prop))]; congr 1; ext x; simp; /-> x : Space  ⊢ solidHarmonic a.fst a.snd.1 x * (t * f (P + rmesh (j + a.fst) a.snd.2 • x) + g (P + rmesh (j + a.fst) a.snd.2 • x)) = t * (solidHarmonic a.fst a.snd.1 x * f (P + rmesh (j + a.fst) a.snd.2 • x)) + solidHarmonic a.fst a.snd.1 x * g (P + rmesh (j + a.fst) a.snd.2 • x) -/ ring
  --> ⊢ #((range L).sigma fun l => Icc (-↑l) ↑l ×ˢ {i ∈ range (rmn (j + l)) | rz (j + l) i < -2000}) ≤ ∑ l ∈ range L, (2 * l + 1) * rnode (j + l)
  · rw [card_sigma]; refine sum_le_sum fun l _ => le_of_eq ?_
    --> l : ℕ;  x✝ : l ∈ range L
    --> ⊢ #(Icc (-↑l) ↑l ×ˢ {i ∈ range (rmn (j + l)) | rz (j + l) i < -2000}) = (2 * l + 1) * rnode (j + l)
    rw [card_product, card_filter, Int.card_Icc]; congr 1; /-> ⊢ (↑l + 1 - -↑l).toNat = 2 * l + 1 -/ omega
  --> f : Space → ℝ;  hf : Test f
  --> hn : ∀ a ∈ (range L).sigma fun l => Icc (-↑l) ↑l ×ˢ {i ∈ range (rmn (j + l)) | rz (j + l) i < -2000}, partialWave P a.fst a.snd.1 f (rmesh (j + a.fst) a.snd.2) = 0
  --> ⊢ 0 ≤ RQ t0 st c sp sm P f f
  have := sum_radialEnergy_le (w := fun r => t0 + gv st (r ^ 2)) (v := fun r => c + gv sp (r ^ 2) - gv sm (r ^ 2)) P L hf
    (fun r _ => add_nonneg h0 (gv_nn _ _)) (Continuous.locallyIntegrable (by fun_prop)) (Continuous.locallyIntegrable (by fun_prop))
    (Continuous.measurable (by fun_prop)) (Continuous.measurable (by fun_prop)) fun R hR => ric_all F h0 (h L (by omega)) hR fun i hi z => by
      --> R : ℝ → ℝ;  hR : Test R;  i : ℕ;  hi : i < rmn (j + L);  z : rz (j + L) i < -2000
      --> ⊢ R (rmesh (j + L) i) = 0
      have := sum_eq_zero_iff.1 hL i (mem_range.2 hi); /-> this : (if rz (j + L) i < -2000 then 1 else 0) = 0 -/ simp [z] at this
  --> this : ∑ l ∈ range L, ∑ m ∈ Icc (-↑l) ↑l, radialEnergy (fun r => t0 + gv st (r ^ 2)) (fun r => c + gv sp (r ^ 2) - gv sm (r ^ 2)) l (partialWave P l m f) ≤ ∫ (x : Space), (t0 + gv st (‖x - P‖ ^ 2)) * (gradSq f x / 2) + (c + gv sp (‖x - P‖ ^ 2) - gv sm (‖x - P‖ ^ 2)) * f x ^ 2
  refine le_trans (sum_nonneg fun l hl => sum_nonneg fun m hm => ?_) (this.trans (le_of_eq ?_))
  --> l : ℕ;  hl : l ∈ range L;  m : ℤ;  hm : m ∈ Icc (-↑l) ↑l
  --> ⊢ 0 ≤ radialEnergy (fun r => t0 + gv st (r ^ 2)) (fun r => c + gv sp (r ^ 2) - gv sm (r ^ 2)) l (partialWave P l m f)
  · exact ric_all F h0 (h l (by have := mem_range.1 hl; omega)) (test_partialWave hf _ _ _) fun i hi z =>
      hn ⟨l, m, i⟩ (mem_sigma.2 ⟨hl, mem_product.2 ⟨hm, mem_filter.2 ⟨mem_range.2 hi, z⟩⟩⟩)
  --> ⊢ ∫ (x : Space), (t0 + gv st (‖x - P‖ ^ 2)) * (gradSq f x / 2) + (c + gv sp (‖x - P‖ ^ 2) - gv sm (‖x - P‖ ^ 2)) * f x ^ 2 = RQ t0 st c sp sm P f f
  have ht : Trial f := by fun_prop
  simp only [RQ, Tf, Wf, ip, ← integral_const_mul]
  --> ⊢ … = ((((∫ (a : Space), t0 * (1 * ∑ k, pd (unit k) f a * pd (unit k) f a / 2)) + ∫ (x : Space), GV st P x * ∑ k, pd (unit k) f x * pd (unit k) f x / 2) + ∫ (a : Space), c * (f a * f a)) + ∫ (x : Space), GV sp P x * (f x * f x)) - ∫ (x : Space), GV sm P x * (f x * f x)
  rw [← integral_add (by fun_prop) (by fun_prop), ← integral_add (by fun_prop) (by fun_prop),
    ← integral_add (by fun_prop) (by fun_prop), ← integral_sub (by fun_prop) (by fun_prop)]
  --> ⊢ … = ∫ (a : Space), … + GV st P a * ∑ k, pd (unit k) f a * pd (unit k) f a / 2 + c * (f a * f a) + GV sp P a * (f a * f a) - GV sm P a * (f a * f a)
  congr 1; ext x; simp only [GV, gradSq, Fin.sum_univ_three]; ring
lemma gv3 (F : Rad.Facts) (y : ℝ) : gv 3 y = 0 := by simp [gv, F.1]
lemma Tf3 (F : Rad.Facts) (P : Space) (f g : Fn) : Tf (GV 3 P) f g = 0 := by simp [Tf, GV, gv3 F]
lemma Wf3 (F : Rad.Facts) (P : Space) (f g : Fn) : Wf (GV 3 P) f g = 0 := by simp [Wf, GV, gv3 F]
lemma rad_cusp (F : Rad.Facts) {j st sp sm : ℕ} {c : ℝ} (h : ricok j 0 0 st c sp sm) (hL : rnode j = 0) (P : Space) {f : Fn} (hf : Trial f) :
    Wf (GV sm P) f f ≤ Tf (GV st P) f f + c * ip f f + Wf (GV sp P) f f := by
  obtain ⟨ℓ, k⟩ := rad_index F (j := j) (L := 0) le_rfl (by simpa using h) hL P
  --> ℓ : (Space → ℝ) →ₗ[ℝ] Fin (∑ l ∈ range 0, (2 * l + 1) * rnode (j + l)) → ℝ
  --> k : ∀ (f : Space → ℝ), Trial f → ℓ f = 0 → 0 ≤ (fun f => RQ 0 st c sp sm P f f) f
  have := k f hf (funext fun i => absurd i.2 (by simp))
  --> this : 0 ≤ (fun f => RQ 0 st c sp sm P f f) f
  simp only [RQ] at this; /-> this : 0 ≤ 0 * Tf (fun x => 1) f f + Tf (GV st P) f f + c * ip f f + Wf (GV sp P) f f - Wf (GV sm P) f f -/ linarith
end LB
end
end

-- Module GeoA
def GeoA.Facts : Prop :=
  (∀ «a» : ℕ, «a» < (4 : ℕ) → (∀ «i» : ℕ, «i» < (Numerics.«gn» «a») → ((0 : ℝ) < (Numerics.«gx» «a» «i»)))) ∧
  True
section
noncomputable section
namespace LB
open QM MeasureTheory Finset Real Numerics
set_option maxHeartbeats 100000
lemma OB.pull {q : Fn → ℝ} {c : ℝ} (h : OB q c) (L M : Fn → Fn) (hL : ∀ u, Trial u → Trial (L u))
    (hM : ∀ f, Rapid f → Rapid (M f) ∧ ip (M f) (M f) ≤ ip f f ∧ ∀ u, ip (M f) u = ip f (L u)) : OB (fun u => q (L u)) c := by
  obtain ⟨n, f, a, b, d⟩ := h
  --> n : ℕ;  f : Fin n → Space → ℝ;  a : ∀ (a : Fin n), Rapid (f a);  b : ∑ a, ip (f a) (f a) ≤ c
  --> d : ∀ (u : Space → ℝ), Trial u → 0 ≤ q u + ∑ a, ip (f a) u ^ 2
  refine ⟨n, fun i => M (f i), fun i => (hM _ (a i)).1, (sum_le_sum fun i _ => (hM _ (a i)).2.1).trans b, fun u hu => ?_⟩
  --> u : Space → ℝ;  hu : Trial u  ⊢ 0 ≤ (fun u => q (L u)) u + ∑ a, ip ((fun i => M (f i)) a) u ^ 2
  simpa only [(hM _ (a _)).2.2] using d _ (hL u hu)
def OQ (k : ℝ) (a b c : ℕ) (P Q S : Space) (E : ℝ) : Prop := OB (fun u => Af k u u - atm a a P u - atm b b Q u - atm c c S u) E
variable {k k' E E' : ℝ} {a b c : ℕ} {P Q S : Space}
lemma OQ.mono (h : OQ k a b c P Q S E) (hk : k ≤ k') (hE : E ≤ E') : OQ k' a b c P Q S E' :=
  OB.mono h (fun u _ => by simp only [Af]; linarith [mul_le_mul_of_nonneg_right hk (ip_nn u)]) hE
lemma OQ.s12 (h : OQ k a b c P Q S E) : OQ k b a c Q P S E := OB.mono h (fun u _ => by linarith) le_rfl
lemma OQ.s23 (h : OQ k a b c P Q S E) : OQ k a c b P S Q E := OB.mono h (fun u _ => by linarith) le_rfl
lemma atm2 (w : ℕ) {C : ℕ} (h : 2 ≤ C) (P : Space) (u : Fn) : atm w C P u = Wf (GV w P) u u := by
  simp [atm, av, gsum, avn, not_lt.2 h, ip, show ¬ C ≤ 1 by omega]
lemma atm3 (R : Rad.Facts) (P : Space) (u : Fn) : atm 3 3 P u = 0 := by rw [atm2 _ (by norm_num), Wf3 R]
lemma OQ.null (R : Rad.Facts) (h : OQ k a b 3 P Q S E) (S' : Space) : OQ k a b 3 P Q S' E := by
  simpa only [OQ, atm3 R] using h
lemma proper_iso (L : Space ≃ₗᵢ[ℝ] Space) (t : Space) : Proper fun y => L y + t := (Proper.isometry L).add_const t
lemma OQ.move (h : OQ k a b c P Q S E) (L : Space ≃ₗᵢ[ℝ] Space) (t : Space) : OQ k a b c (L P + t) (L Q + t) (L S + t) E := by
  have I (f : Fn) : ∫ y, f y = ∫ y, f (L y + t) := by simpa using (similarity₁ (Q := L) (a := t) one_pos f).1.symm
  have G (f : Fn) (y) : gradSq (fun y => f (L y + t)) y = gradSq f (L y + t) := by simpa using (similarity₁ (Q := L) (a := t) one_pos f).2.2 y
  have N (y P) : ‖L y + t - (L P + t)‖ = ‖y - P‖ := by rw [add_sub_add_right_eq_sub, ← map_sub, L.norm_map]
  refine (OB.pull h (fun u y => u (L y + t)) (fun f y => f (L.symm y + -L.symm t)) (fun u hu => hu.comp (proper_iso ..))
    fun f hf => ⟨hf.comp (proper_iso ..), le_of_eq ((I _).trans (by simp [ip])), fun u => (I _).trans (by simp [ip])⟩).mono (fun u _ => le_of_eq ?_) le_rfl
  --> u : Space → ℝ;  x✝ : Trial u
  --> ⊢ ((((Af k (fun y => u (L y + t)) fun y => u (L y + t)) - atm a a P fun y => u (L y + t)) - atm b b Q fun y => u (L y + t)) - atm c c S fun y => u (L y + t)) = Af k u u - atm a a (L P + t) u - atm b b (L Q + t) u - atm c c (L S + t) u
  have A (a P) : atm a a (L P + t) u = atm a a P fun y => u (L y + t) :=
    congrArg₂ (fun a b : ℝ => a - b) ((I _).trans (by simp only [Wf, GV, N])) (congrArg₂ (fun a b : ℝ => a * b) ((I _).trans (by simp only [ip, av, gsum, ga, N])) ((I _).trans (by simp only [ip, av, gsum, ga, N])))
  have B : Af k u u = Af k (fun y => u (L y + t)) fun y => u (L y + t) :=
    congrArg₂ (fun a b : ℝ => a + k * b) ((I _).trans (by simp only [gradSq] at G; simp only [Tf, ← sum_div, ← sq, G])) (I _)
  simp only [A, B]
def xz (x z : ℝ) : Space := !₂[x, 0, z]
lemma xz_sq (x z x' z' : ℝ) : ‖xz x z - xz x' z'‖ ^ 2 = (x - x') ^ 2 + (z - z') ^ 2 := by simp [nsq, xz, Fin.sum_univ_three]
lemma xz0 : xz 0 0 = 0 := by ext i; fin_cases i <;> rfl
lemma xz_n (x z : ℝ) : ‖xz x z‖ ^ 2 = x ^ 2 + z ^ 2 := by simpa [xz0] using xz_sq x z 0 0
lemma frame1 (V : Space) : ∃ L : Space ≃ₗᵢ[ℝ] Space, L (xz 0 ‖V‖) = V :=
  ⟨_, Submodule.reflection_sub ((sq_eq_sq₀ (norm_nonneg _) (norm_nonneg _)).1 (by simp [xz_n]))⟩
lemma frame2 (V W : Space) : ∃ (L : Space ≃ₗᵢ[ℝ] Space) (x z : ℝ), 0 ≤ x ∧ (‖V‖ = 0 → x = 0 ∧ 0 ≤ z) ∧ L (xz 0 ‖V‖) = V ∧ L (xz x z) = W := by
  by_cases h : V = 0
  --> h : V = 0
  · obtain ⟨L, e⟩ := frame1 W
    --> L : Space ≃ₗᵢ[ℝ] Space;  e : L (xz 0 ‖W‖) = W
    exact ⟨L, 0, _, le_rfl, fun _ => ⟨rfl, norm_nonneg _⟩, by simp [h, xz0], e⟩
  --> h : ¬V = 0
  obtain ⟨L, e⟩ := frame1 V
  --> L : Space ≃ₗᵢ[ℝ] Space;  e : L (xz 0 ‖V‖) = V
  obtain ⟨p, rfl⟩ := L.surjective W
  --> p : Space  ⊢ ∃ L_1 x z, 0 ≤ x ∧ (‖V‖ = 0 → x = 0 ∧ 0 ≤ z) ∧ L_1 (xz 0 ‖V‖) = V ∧ L_1 (xz x z) = L p
  have n : ‖xz √(p 0 ^ 2 + p 1 ^ 2) (p 2)‖ = ‖p‖ := (sq_eq_sq₀ (norm_nonneg _) (norm_nonneg _)).1 (by
    --> ⊢ ‖xz (√(p.ofLp 0 ^ 2 + p.ofLp 1 ^ 2)) (p.ofLp 2)‖ ^ 2 = ‖p‖ ^ 2
    rw [xz_n, sq_sqrt (by positivity)]; /-> ⊢ p.ofLp 0 ^ 2 + p.ofLp 1 ^ 2 + p.ofLp 2 ^ 2 = ‖p‖ ^ 2 -/ simpa [Fin.sum_univ_three] using (nsq p 0).symm)
  refine ⟨(Submodule.reflection (ℝ ∙ (xz √(p 0 ^ 2 + p 1 ^ 2) (p 2) - p))ᗮ).trans L, √(p 0 ^ 2 + p 1 ^ 2), p 2, sqrt_nonneg _, fun k => absurd (norm_eq_zero.1 k) h,
    (congrArg L (Submodule.reflection_mem_subspace_eq_self ?_)).trans e, congrArg L (Submodule.reflection_sub n)⟩
  --> ⊢ xz 0 ‖V‖ ∈ (ℝ ∙ (xz (√(p.ofLp 0 ^ 2 + p.ofLp 1 ^ 2)) (p.ofLp 2) - p))ᗮ
  rw [Submodule.mem_orthogonal_singleton_iff_inner_right]
  --> ⊢ inner ℝ (xz (√(p.ofLp 0 ^ 2 + p.ofLp 1 ^ 2)) (p.ofLp 2) - p) (xz 0 ‖V‖) = 0
  simp [xz, PiLp.inner_apply, Fin.sum_univ_three]
lemma OQ.two (R : Rad.Facts) {T : Space} (h : OQ k a b 3 (xz 0 0) (xz 0 ‖Q - P‖) T E) : OQ k a b 3 P Q S E := by
  obtain ⟨L, e⟩ := frame1 (Q - P)
  --> L : Space ≃ₗᵢ[ℝ] Space;  e : L (xz 0 ‖Q - P‖) = Q - P
  simpa [e, xz0] using (h.move L P).null R S
lemma kap_ok {a : ℝ} (ha : 0 < a) (d r : ℝ) : max (r - d) 0 ^ 2 * exp (-a * r ^ 2) ≤ kap a d := by
  obtain ⟨s, hs, e⟩ : ∃ s, 0 < s ∧ kap a d = kap0 a d s := ⟨_, lt_max_of_lt_right (by norm_num), rfl⟩
  rw [e, kap0]
  --> ⊢ max (r - d) 0 ^ 2 * rexp (-a * r ^ 2) ≤ s ^ 2 * rexp (1 / (a * s ^ 2) - 2 * d / s - 2)
  rcases le_total (r - d) 0 with h | h
  --> h : r - d ≤ 0
  · rw [max_eq_right h]; simp only [ne_eq, OfNat.ofNat_ne_zero, not_false_eq_true, zero_pow, zero_mul]; /-> ⊢ 0 ≤ s ^ 2 * rexp (1 / (a * s ^ 2) - 2 * d / s - 2) -/ positivity
  --> h : 0 ≤ r - d
  rw [max_eq_left h]
  --> ⊢ (r - d) ^ 2 * rexp (-a * r ^ 2) ≤ s ^ 2 * rexp (1 / (a * s ^ 2) - 2 * d / s - 2)
  have : r - d ≤ s * exp ((r - d) / s - 1) := by rw [← div_le_iff₀' hs]; /-> ⊢ (r - d) / s ≤ rexp ((r - d) / s - 1) -/ linarith [add_one_le_exp ((r - d) / s - 1)]
  refine (mul_le_mul_of_nonneg_right (pow_le_pow_left₀ h this 2) (exp_pos _).le).trans ?_
  --> ⊢ (s * rexp ((r - d) / s - 1)) ^ 2 * rexp (-a * r ^ 2) ≤ s ^ 2 * rexp (1 / (a * s ^ 2) - 2 * d / s - 2)
  rw [mul_pow, mul_assoc, sq (exp _), ← exp_add, ← exp_add]
  --> ⊢ s ^ 2 * rexp ((r - d) / s - 1 + ((r - d) / s - 1) + -a * r ^ 2) ≤ …
  gcongr _ * exp ?_
  --> ⊢ (r - d) / s - 1 + ((r - d) / s - 1) + -a * r ^ 2 ≤ 1 / (a * s ^ 2) - 2 * d / s - 2
  have : 1 / (a * s ^ 2) - 2 * d / s - 2 - ((r - d) / s - 1 + ((r - d) / s - 1) + -a * r ^ 2) = a * (r - 1 / (a * s)) ^ 2 := by field_simp; /-> ⊢ 1 - a * s * 2 * d - a * s ^ 2 * 2 - a * s * ((r - d - s) * (1 + 1) + -(a * s * r ^ 2)) = (a * s * r - 1) ^ 2 -/ ring
  linarith [mul_nonneg ha.le (sq_nonneg (r - 1 / (a * s)))]
lemma uroot_le {x y : ℝ} (h : 0 ≤ x) (k : x ≤ y) : uroot x ≤ uroot y := by
  unfold uroot; /-> ⊢ √(|x| + 1e-12) ≤ √(|y| + 1e-12) -/ gcongr
lemma tail_ok (F : GeoA.Facts) (ha : a < 4) {φ : Fn} (hφ : Tempered φ) {K d : ℝ} (h : ∀ x, 0 ≤ φ x ∧ φ x ≤ K * max (‖x - P‖ - d) 0) :
    OB (fun u => tailw a K d * ip u u + atm a a P (fun x => cos (φ x) * u x) - atm a a P u) (tailc a K d) := by
  have B {e} (he : 0 < e) (x) : φ x ^ 2 * ga e P x ≤ K ^ 2 * kap e d := by
    refine (mul_le_mul_of_nonneg_right (pow_le_pow_left₀ (h x).1 (h x).2 2) (ga_pos ..).le).trans ?_
    --> ⊢ (K * max (‖x - P‖ - d) 0) ^ 2 * ga e P x ≤ K ^ 2 * kap e d
    rw [mul_pow, mul_assoc]; /-> ⊢ K ^ 2 * (max (‖x - P‖ - d) 0 ^ 2 * ga e P x) ≤ K ^ 2 * kap e d -/ exact mul_le_mul_of_nonneg_left (kap_ok he ..) (sq_nonneg _)
  obtain ⟨χ, hχ, eχ⟩ : ∃ χ : Fn, Slow χ ∧ ∀ x, cos (φ x) = χ x := ⟨_, hφ.cos.slow, fun _ => rfl⟩
  have c1 (x) : χ x ≤ 1 := eχ x ▸ cos_le_one _
  have c2 (x) : 1 - φ x ^ 2 / 2 ≤ χ x := eχ x ▸ one_sub_sq_div_two_le_cos
  have c3 (x) : χ x ^ 2 ≤ 1 := eχ x ▸ cos_sq_le_one _
  have r (s) : Rapid fun x => χ x * av a s P x := by have := rapid_av a s P; /-> this : Rapid (av a s P) -/ fun_prop
  have T (s) : ip (fun x => av a s P x - χ x * av a s P x) (fun x => av a s P x - χ x * av a s P x) ≤ taile a s K d := by
    have p (i) : 0 < 0.15 * avx a i := mul_pos (by norm_num) (avx_pos ..)
    have := int_gsum2 (avn a) (avn a) (fun i => |avc a (2 * s - 1) i| * (K ^ 2 / 2 * kap (0.85 * avx a i) d))
      (fun i => |avc a (2 * s - 1) i| * (K ^ 2 / 2 * kap (0.85 * avx a i) d)) p p P P
    simp only [ga_self, mul_one] at this
    refine le_of_le_of_eq ?_ this
    --> ⊢ … ≤ ∫ (x : Space), gsum (avn a) (fun i => |avc a (2 * ↑s - 1) i| * (K ^ 2 / 2 * kap (0.85 * avx a i) d)) (fun i => 0.15 * avx a i) P x * gsum (avn a) (fun i => |avc a (2 * ↑s - 1) i| * (K ^ 2 / 2 * kap (0.85 * avx a i) d)) (fun i => 0.15 * avx a i) P x
    have hg := rapid_gsum (avn a) (fun i => |avc a (2 * s - 1) i| * (K ^ 2 / 2 * kap (0.85 * avx a i) d)) p P
    --> hg : Rapid (gsum (avn a) (fun i => |avc a (2 * ↑s - 1) i| * (K ^ 2 / 2 * kap (0.85 * avx a i) d)) (fun i => 0.15 * avx a i) P)
    refine integral_mono_of_nonneg (.of_forall fun _ => mul_self_nonneg _) (by generalize gsum _ _ _ P = g at hg; fun_prop) (.of_forall fun x => ?_)
    --> x : Space  ⊢ (fun x => … x * (fun x => av a s P x - χ x * av a s P x) x) x ≤ (fun x => …) x
    refine (abs_mul_abs_self _).symm.trans_le (mul_self_le_mul_self (abs_nonneg _) ?_)
    --> ⊢ |(fun x => av a s P x - χ x * av a s P x) x| ≤ gsum (avn a) (fun i => |avc a (2 * ↑s - 1) i| * (K ^ 2 / 2 * kap (0.85 * avx a i) d)) (fun i => 0.15 * avx a i) P x
    simp only [← one_sub_mul]; rw [av, gsum, mul_sum]
    --> ⊢ |∑ i ∈ range (avn a), (1 - χ x) * (avc a (2 * ↑s - 1) i * ga (avx a i) P x)| ≤ …
    refine (abs_sum_le_sum_abs ..).trans (sum_le_sum fun i _ => ?_)
    --> i : ℕ;  x✝ : i ∈ range (avn a)  ⊢ |…| ≤ … i * ga ((fun i => 0.15 * avx a i) i) P x
    rw [abs_mul, abs_mul, abs_of_nonneg (sub_nonneg.2 (c1 x)), abs_of_pos (ga_pos ..)]
    --> ⊢ (1 - χ x) * (|avc a (2 * ↑s - 1) i| * ga (avx a i) P x) ≤ …
    have e : ga (avx a i) P x = ga (0.85 * avx a i) P x * ga (0.15 * avx a i) P x := by rw [ga_mul]; congr 1; /-> ⊢ avx a i = 0.85 * avx a i + 0.15 * avx a i -/ ring
    have b : (1 - χ x) * ga (0.85 * avx a i) P x ≤ K ^ 2 / 2 * kap (0.85 * avx a i) d := by
      linarith [B (mul_pos (by norm_num : (0 : ℝ) < 0.85) (avx_pos a i)) x, mul_le_mul_of_nonneg_right (c2 x) (ga_pos (0.85 * avx a i) P x).le]
    rw [e]; /-> ⊢ (1 - χ x) * (|avc a (2 * ↑s - 1) i| * (ga (0.85 * avx a i) P x * ga (0.15 * avx a i) P x)) ≤ … -/ linarith [mul_le_mul_of_nonneg_left b (mul_nonneg (abs_nonneg (avc a (2 * s - 1) i)) (ga_pos (0.15 * avx a i) P x).le)]
  refine (OB.swap ⟨_, rapid_av a 0 P⟩ ⟨_, rapid_av a 1 P⟩ ⟨_, r 0⟩ ⟨_, r 1⟩).mono (fun u hu => ?_) ?_
  --> u : Space → ℝ;  hu : Trial u
  --> ⊢ ip (↑⟨av a 0 P, ⋯⟩) u * ip (↑⟨av a 1 P, ⋯⟩) u - ip (↑⟨fun x => χ x * av a 0 P x, ⋯⟩) u * ip (↑⟨fun x => χ x * av a 1 P x, ⋯⟩) u ≤ …
  · have g := slow_GV a P
    --> g : Slow (GV a P)
    have : Wf (GV a P) u u ≤ tailw a K d * ip u u + Wf (GV a P) (fun x => χ x * u x) fun x => χ x * u x := by
      have hu := hu.rapid
      --> hu : Rapid u
      rw [ip, Wf, Wf, ← integral_const_mul, ← integral_add (by fun_prop) (by fun_prop)]
      --> ⊢ ∫ (x : Space), GV a P x * (u x * u x) ≤ ∫ (a_1 : Space), tailw a K d * (u a_1 * u a_1) + GV a P a_1 * (χ a_1 * u a_1 * (χ a_1 * u a_1))
      refine integral_mono (by fun_prop) (by fun_prop) fun x => ?_
      --> x : Space
      --> ⊢ GV a P x * (u x * u x) ≤ tailw a K d * (u x * u x) + GV a P x * (χ x * u x * (χ x * u x))
      have : GV a P x * (1 - χ x ^ 2) ≤ tailw a K d := by
        rw [GV_eq, sum_mul]; refine sum_le_sum fun i hi => ?_
        --> i : ℕ;  hi : i ∈ range (gn a)
        --> ⊢ gc a i * ga (gx a i) P x * (1 - χ x ^ 2) ≤ gc a i * (K ^ 2 * kap (gx a i) d)
        rw [mul_assoc]; refine mul_le_mul_of_nonneg_left (le_trans ?_ (B (F.1 a ha i (mem_range.1 hi)) x)) (gc_nn ..)
        --> ⊢ ga (gx a i) P x * (1 - χ x ^ 2) ≤ φ x ^ 2 * ga (gx a i) P x
        rw [mul_comm]; /-> ⊢ (1 - χ x ^ 2) * ga (gx a i) P x ≤ φ x ^ 2 * ga (gx a i) P x -/ exact mul_le_mul_of_nonneg_right (by linarith [c2 x, sq_nonneg (1 - χ x)]) (ga_pos ..).le
      linarith [mul_le_mul_of_nonneg_right this (sq_nonneg (u x))]
    have e (s) : ip (fun x => χ x * av a s P x) u = ip (av a s P) fun x => χ x * u x := by unfold ip; congr 1; ext x; /-> x : Space  ⊢ (fun x => χ x * av a s P x) x * u x = av a s P x * (fun x => χ x * u x) x -/ ring
    simp only [atm, eχ, e]; /-> ⊢ (ip (av a 0 P) u * ip (av a 1 P) u - (ip (av a 0 P) fun x => χ x * u x) * ip (av a 1 P) fun x => χ x * u x) ≤ tailw a K d * ip u u + ((Wf (GV a P) (fun x => χ x * u x) fun x => χ x * u x) - (ip (av a 0 P) fun x => χ x * u x) * ip (av a 1 P) fun x => χ x * u x) - (Wf (GV a P) u u - ip (av a 0 P) u * ip (av a 1 P) u) -/ linarith
  --> ⊢ uroot ((IP (⟨av a 0 P, ⋯⟩ - ⟨fun x => χ x * av a 0 P x, ⋯⟩)) (⟨av a 0 P, ⋯⟩ - ⟨fun x => χ x * av a 0 P x, ⋯⟩)) * uroot ((IP ⟨av a 1 P, ⋯⟩) ⟨av a 1 P, ⋯⟩) + uroot ((IP ⟨fun x => χ x * av a 0 P x, ⋯⟩) ⟨fun x => χ x * av a 0 P x, ⋯⟩) * uroot ((IP (⟨av a 1 P, ⋯⟩ - ⟨fun x => χ x * av a 1 P x, ⋯⟩)) (⟨av a 1 P, ⋯⟩ - ⟨fun x => χ x * av a 1 P x, ⋯⟩)) ≤ tailc a K d
  · refine add_le_add (mul_le_mul (uroot_le (ip_nn _) (T 0)) (uroot_le (ip_nn _) (ip_av ..).le) (uroot_pos _).le (uroot_pos _).le)
      (mul_le_mul (uroot_le (ip_nn _) (le_of_le_of_eq ?_ (ip_av a 0 P))) (uroot_le (ip_nn _) (T 1)) (uroot_pos _).le (uroot_pos _).le)
    --> ⊢ (IP ⟨fun x => χ x * av a 0 P x, ⋯⟩) ⟨fun x => χ x * av a 0 P x, ⋯⟩ ≤ ip (av a 0 P) (av a 0 P)
    have := rapid_av a 0 P
    --> this : Rapid (av a 0 P)
    refine integral_mono_of_nonneg (.of_forall fun _ => mul_self_nonneg _) (by fun_prop) (.of_forall fun x => ?_)
    --> x : Space
    --> ⊢ (fun x => ↑⟨fun x => χ x * av a 0 P x, ⋯⟩ x * ↑⟨fun x => χ x * av a 0 P x, ⋯⟩ x) x ≤ (fun x => av a 0 P x * av a 0 P x) x
    dsimp only; /-> ⊢ χ x * av a 0 P x * (χ x * av a 0 P x) ≤ av a 0 P x * av a 0 P x -/ linarith [mul_le_mul_of_nonneg_right (c3 x) (sq_nonneg (av a 0 P x))]
lemma Af_form (k : ℝ) {u : Fn} (hu : Trial u) : Af k u u = ∫ x, (gradSq u x / 2 + k * u x ^ 2) := by
  rw [Af, Tf, ip, ← integral_const_mul, ← integral_add (by fun_prop) (by fun_prop)]
  --> ⊢ ∫ (a : Space), 1 * ∑ k, pd (unit k) u a * pd (unit k) u a / 2 + k * (u a * u a) = …
  simp only [one_mul, gradSq, sq, sum_div]
lemma ims_angle {φ : Fn} {K : NNReal} (h : LipschitzWith K φ) (k : ℝ) {u : Fn} (hu : Trial u) :
    Af k (fun x => cos (φ x) * u x) (fun x => cos (φ x) * u x) + Af k (fun x => sin (φ x) * u x) (fun x => sin (φ x) * u x) ≤ Af (k + K ^ 2 / 2) u u := by
  have t : Tempered φ := .of_lipschitz h
  have t1 : Trial fun x => cos (φ x) * u x := by fun_prop
  have t2 : Trial fun x => sin (φ x) * u x := by fun_prop
  have I (k : ℝ) {u : Fn} (hu : Trial u) : Integrable fun x => gradSq u x / 2 + k * u x ^ 2 := by simp only [gradSq, sq]; /-> ⊢ Integrable (fun x => (∑ x_1, pd (unit x_1) u x * pd (unit x_1) u x) / 2 + k * (u x * u x)) volume -/ fun_prop
  rw [Af_form _ hu, Af_form _ t1, Af_form _ t2, ← integral_add (I _ t1) (I _ t2)]
  --> ⊢ ∫ (a : Space), gradSq (fun x => cos (φ x) * u x) a / 2 + k * (cos (φ a) * u a) ^ 2 + (gradSq (fun x => sin (φ x) * u x) a / 2 + k * (sin (φ a) * u a) ^ 2) ≤ ∫ (x : Space), gradSq u x / 2 + (k + ↑K ^ 2 / 2) * u x ^ 2
  refine integral_mono_ae ((I _ t1).add (I _ t2)) (I _ hu) ?_
  --> ⊢ (fun a => …) ≤ᵐ[volume] fun x => …
  filter_upwards [t.ae_differentiableAt, hu.ae_differentiableAt] with x d1 d2
  --> x : Space;  d1 : DifferentiableAt ℝ φ x;  d2 : DifferentiableAt ℝ u x
  --> ⊢ gradSq (fun x => cos (φ x) * u x) x / 2 + k * (cos (φ x) * u x) ^ 2 + (gradSq (fun x => sin (φ x) * u x) x / 2 + k * (sin (φ x) * u x) ^ 2) ≤ …
  have g : ∑ i, fderiv ℝ φ x (unit i) ^ 2 ≤ K ^ 2 := by
    refine le_of_eq_of_le ?_ (pow_le_pow_left₀ (norm_nonneg _) (norm_fderiv_le_of_lipschitz ℝ h (x₀ := x)) 2)
    --> ⊢ ∑ i, (fderiv ℝ φ x) (unit i) ^ 2 = ‖fderiv ℝ φ x‖ ^ 2
    rw [(EuclideanSpace.basisFun (Fin 3) ℝ).norm_dual]; /-> ⊢ ∑ i, (fderiv ℝ φ x) (unit i) ^ 2 = ∑ i, (fderiv ℝ φ x) ((EuclideanSpace.basisFun (Fin 3) ℝ) i) ^ 2 -/ simp [unit]
  have e (v) : pd v (fun x => cos (φ x) * u x) x ^ 2 + pd v (fun x => sin (φ x) * u x) x ^ 2 = pd v u x ^ 2 + fderiv ℝ φ x v ^ 2 * u x ^ 2 := by
    simp only [pd, (d1.hasFDerivAt.cos.fun_mul d2.hasFDerivAt).fderiv, (d1.hasFDerivAt.sin.fun_mul d2.hasFDerivAt).fderiv, ContinuousLinearMap.add_apply, ContinuousLinearMap.smul_apply, smul_eq_mul]
    --> ⊢ (cos (φ x) * (fderiv ℝ u x) v + u x * (-sin (φ x) * (fderiv ℝ φ x) v)) ^ 2 + (sin (φ x) * (fderiv ℝ u x) v + u x * (cos (φ x) * (fderiv ℝ φ x) v)) ^ 2 = (fderiv ℝ u x) v ^ 2 + (fderiv ℝ φ x) v ^ 2 * u x ^ 2
    linear_combination (fderiv ℝ u x v ^ 2 + fderiv ℝ φ x v ^ 2 * u x ^ 2) * sin_sq_add_cos_sq (φ x)
  have g := mul_le_mul_of_nonneg_right g (sq_nonneg (u x))
  --> g : (∑ i, (fderiv ℝ φ x) (unit i) ^ 2) * u x ^ 2 ≤ ↑K ^ 2 * u x ^ 2
  simp only [gradSq, Fin.sum_univ_three] at g ⊢
  --> g : ((fderiv ℝ φ x) (unit 0) ^ 2 + (fderiv ℝ φ x) (unit 1) ^ 2 + (fderiv ℝ φ x) (unit 2) ^ 2) * u x ^ 2 ≤ ↑K ^ 2 * u x ^ 2
  --> ⊢ (long)
  linear_combination (e (unit 0) + e (unit 1) + e (unit 2) + g) / 2 + k * u x ^ 2 * sin_sq_add_cos_sq (φ x)
lemma split_ok (R : Rad.Facts) (F : GeoA.Facts) (ha : a < 4) (hb : b < 4) (hc : c < 4) {K d D c1 c2 : ℝ} (hK : 0 < K) {X Y Z : Space}
    (h1 : OQ k' a 3 3 P X Y c1) (h2 : OQ k' b c 3 Q S Z c2) (d1 : D ≤ ‖P - Q‖) (d2 : D ≤ ‖P - S‖) :
    OQ (k' + (K ^ 2 / 2 + tailw a K d + tailw b K (D - d - π / 2 / K) + tailw c K (D - d - π / 2 / K))) a b c P Q S
      (c1 + c2 + (tailc a K d + tailc b K (D - d - π / 2 / K) + tailc c K (D - d - π / 2 / K))) := by
  let φ : Fn := fun x => min (K * max (‖x - P‖ - d) 0) (π / 2)
  have l : LipschitzWith ⟨K, hK.le⟩ φ := by
    refine LipschitzWith.min_const (.of_dist_le_mul fun x y => ?_) _
    --> x y : Space  ⊢ dist (K * max (‖x - P‖ - d) 0) (K * max (‖y - P‖ - d) 0) ≤ ↑⟨K, ⋯⟩ * dist x y
    rw [Real.dist_eq, ← mul_sub, abs_mul, abs_of_pos hK]
    --> ⊢ K * |max (‖x - P‖ - d) 0 - max (‖y - P‖ - d) 0| ≤ ↑⟨K, ⋯⟩ * dist x y
    refine mul_le_mul_of_nonneg_left ((abs_max_sub_max_le_abs ..).trans ?_) hK.le
    --> ⊢ |‖x - P‖ - d - (‖y - P‖ - d)| ≤ dist x y
    simpa [dist_eq_norm] using abs_norm_sub_norm_le (x - P) (y - P)
  have t : Tempered φ := .of_lipschitz l
  have o {b} (hb : b < 4) {Q} (hQ : D ≤ ‖P - Q‖) := tail_ok F hb (P := Q) (φ := fun x => π / 2 - φ x) ((Tempered.const _).sub t) (K := K) (d := D - d - π / 2 / K) fun x =>
    ⟨sub_nonneg.2 (min_le_right ..), by
      --> hb✝ : b✝ < 4;  h2 : OQ k' b✝ c 3 Q✝ S Z c2;  d1 : D ≤ ‖P - Q✝‖;  hQ : D ≤ ‖P - Q‖;  x : Space
      --> ⊢ π / 2 - φ x ≤ K * max (‖x - Q‖ - (D - d - π / 2 / K)) 0
      rw [sub_le_comm]; refine le_min ?_ (sub_le_self _ (by positivity))
      --> ⊢ π / 2 - K * max (‖x - Q‖ - (D - d - π / 2 / K)) 0 ≤ K * max (‖x - P‖ - d) 0
      have : π / 2 / K ≤ max (‖x - P‖ - d) 0 + max (‖x - Q‖ - (D - d - π / 2 / K)) 0 := by
        linarith [le_max_left (‖x - P‖ - d) 0, le_max_left (‖x - Q‖ - (D - d - π / 2 / K)) 0, norm_sub_le_norm_sub_add_norm_sub P x Q, norm_sub_rev P x]
      rw [div_le_iff₀ hK] at this; /-> this : π / 2 ≤ (max (‖x - P‖ - d) 0 + max (‖x - Q‖ - (D - d - π / 2 / K)) 0) * K -/ linarith⟩
  --> o : ∀ {b : ℕ}, b < 4 → ∀ {Q : Space}, D ≤ ‖P - Q‖ → OB (fun u => (tailw b K (D - d - π / 2 / K) * ip u u + atm b b Q fun x => cos (π / 2 - φ x) * u x) - atm b b Q u) (tailc b K (D - d - π / 2 / K))
  have p {q c} (h : OB q c) {χ : Fn} (hχ : Tempered χ) (b : ∀ x, χ x ^ 2 ≤ 1) := h.pull (fun u x => χ x * u x) (fun u x => χ x * u x) (fun u hu => by fun_prop)
    fun f hf => ⟨by have := hχ.slow; fun_prop, integral_mono_of_nonneg (.of_forall fun _ => mul_self_nonneg _) (by fun_prop)
      (.of_forall fun x => by dsimp only; linarith [mul_le_mul_of_nonneg_right (b x) (sq_nonneg (f x))]), fun u => by simp only [ip]; congr 1; ext; /-> hb : b✝ < 4;  hc : c✝ < 4;  h2 : OQ k' b✝ c✝ 3 Q S Z c2;  q : (Space → ℝ) → ℝ;  c : ℝ;  h : OB q c;  χ : Space → ℝ;  hχ : Tempered χ;  b : ∀ (x : Space), χ x ^ 2 ≤ 1;  f : Space → ℝ;  hf : Rapid f;  u : Space → ℝ  ⊢ χ x✝ * f x✝ * u x✝ = f x✝ * (χ x✝ * u x✝) -/ ring⟩
  --> p : ∀ {q : (Space → ℝ) → ℝ} {c : ℝ}, OB q c → ∀ {χ : Space → ℝ}, Tempered χ → (∀ (x : Space), χ x ^ 2 ≤ 1) → OB (fun u => q fun x => χ x * u x) c
  refine (((p h1 t.cos fun _ => cos_sq_le_one _).add (p h2 t.sin fun _ => sin_sq_le_one _)).add
    (((tail_ok F ha (P := P) t (K := K) (d := d) fun x => ⟨by positivity, min_le_left ..⟩).add (o hb d1)).add (o hc d2))).mono (fun u hu => ?_) le_rfl
  --> u : Space → ℝ;  hu : Trial u  ⊢ (long)
  have : _ ≤ Af (k' + K ^ 2 / 2) u u := ims_angle l k' hu
  --> this : ((Af k' (fun x => cos (φ x) * u x) fun x => cos (φ x) * u x) + Af k' (fun x => sin (φ x) * u x) fun x => sin (φ x) * u x) ≤ Af (k' + K ^ 2 / 2) u u
  --> ⊢ (long)
  simp only [atm3 R, cos_pi_div_two_sub, Af] at this ⊢; /-> this : ((Tf (fun x => 1) (fun x => cos (φ x) * u x) fun x => cos (φ x) * u x) + k' * ip (fun x => cos (φ x) * u x) fun x => cos (φ x) * u x) + ((Tf (fun x => 1) (fun x => sin (φ x) * u x) fun x => sin (φ x) * u x) + k' * ip (fun x => sin (φ x) * u x) fun x => sin (φ x) * u x) ≤ Tf (fun x => 1) u u + (k' + K ^ 2 / 2) * ip u u  ⊢ (long) -/ linarith
end LB
end
end

-- Module GeoB
def GeoB.Facts : Prop :=
  ((Numerics.«gn» (3 : ℕ)) = (0 : ℕ)) ∧
  True
section
noncomputable section
namespace LB
open QM MeasureTheory Finset Real Numerics
set_option maxHeartbeats 100000
structure Mix (p : ℕ → ℝ) (X : ℕ → Space) (S : Space) (V : ℝ) : Prop where
  nn : ∀ v, 0 ≤ p v
  one : ∑ v ∈ range 4, p v = 1
  lo : ∀ y, ‖y - S‖ ^ 2 ≤ ∑ v ∈ range 4, p v * ‖y - X v‖ ^ 2
  hi : ∀ y, ∑ v ∈ range 4, p v * ‖y - X v‖ ^ 2 ≤ ‖y - S‖ ^ 2 + V
lemma mix_box {X Z : ℕ → ℝ} {x z V : ℝ} (hx : x ∈ Set.Icc (X 0) (X 1)) (hz : z ∈ Set.Icc (Z 0) (Z 1)) (hV : (X 1 - X 0) ^ 2 + (Z 1 - Z 0) ^ 2 ≤ 4 * V) :
    ∃ p, Mix p (fun v => xz (X (v % 2)) (Z (v / 2))) (xz x z) V := by
  obtain ⟨a, b, a0, b0, e, rfl⟩ := Icc_subset_segment hx
  --> a b : ℝ;  a0 : 0 ≤ a;  b0 : 0 ≤ b;  e : a + b = 1;  hx : a • X 0 + b • X 1 ∈ Set.Icc (X 0) (X 1)
  --> ⊢ ∃ p, Mix p (fun v => xz (X (v % 2)) (Z (v / 2))) (xz (a • X 0 + b • X 1) z) V
  obtain ⟨c, d, c0, d0, f, rfl⟩ := Icc_subset_segment hz
  --> c d : ℝ;  c0 : 0 ≤ c;  d0 : 0 ≤ d;  f : c + d = 1;  hz : c • Z 0 + d • Z 1 ∈ Set.Icc (Z 0) (Z 1)
  --> ⊢ ∃ p, Mix p (fun v => xz (X (v % 2)) (Z (v / 2))) (xz (a • X 0 + b • X 1) (c • Z 0 + d • Z 1)) V
  obtain rfl := eq_sub_of_add_eq e; obtain rfl := eq_sub_of_add_eq f
  --> a0 : 0 ≤ 1 - b;  e : 1 - b + b = 1;  hx : (1 - b) • X 0 + b • X 1 ∈ Set.Icc (X 0) (X 1)
  --> c0 : 0 ≤ 1 - d;  f : 1 - d + d = 1;  hz : (1 - d) • Z 0 + d • Z 1 ∈ Set.Icc (Z 0) (Z 1)
  --> ⊢ ∃ p, Mix p (fun v => xz (X (v % 2)) (Z (v / 2))) (xz ((1 - b) • X 0 + b • X 1) ((1 - d) • Z 0 + d • Z 1)) V
  have k (y : Space) : ∑ v ∈ range 4, ((if v % 2 = 0 then 1 - b else b) * if v / 2 = 0 then 1 - d else d) * ‖y - xz (X (v % 2)) (Z (v / 2))‖ ^ 2 =
      ‖y - xz ((1 - b) • X 0 + b • X 1) ((1 - d) • Z 0 + d • Z 1)‖ ^ 2 + ((1 - b) * b * (X 1 - X 0) ^ 2 + (1 - d) * d * (Z 1 - Z 0) ^ 2) := by
    simp [sum_range_succ, nsq, Fin.sum_univ_three, xz]; /-> ⊢ (1 - b) * (1 - d) * ((y.ofLp 0 - X 0) ^ 2 + y.ofLp 1 ^ 2 + (y.ofLp 2 - Z 0) ^ 2) + b * (1 - d) * ((y.ofLp 0 - X 1) ^ 2 + y.ofLp 1 ^ 2 + (y.ofLp 2 - Z 0) ^ 2) + (1 - b) * d * ((y.ofLp 0 - X 0) ^ 2 + y.ofLp 1 ^ 2 + (y.ofLp 2 - Z 1) ^ 2) + b * d * ((y.ofLp 0 - X 1) ^ 2 + y.ofLp 1 ^ 2 + (y.ofLp 2 - Z 1) ^ 2) = (y.ofLp 0 - ((1 - b) * X 0 + b * X 1)) ^ 2 + y.ofLp 1 ^ 2 + (y.ofLp 2 - ((1 - d) * Z 0 + d * Z 1)) ^ 2 + … -/ ring
  refine ⟨fun v => (if v % 2 = 0 then 1 - b else b) * if v / 2 = 0 then 1 - d else d, fun v => by positivity, by simp [sum_range_succ]; ring, fun y => ?_, fun y => ?_⟩
  --> y : Space
  --> ⊢ ‖y - xz ((1 - b) • X 0 + b • X 1) ((1 - d) • Z 0 + d • Z 1)‖ ^ 2 ≤ ∑ v ∈ range 4, ((if v % 2 = 0 then 1 - b else b) * if v / 2 = 0 then 1 - d else d) * ‖y - xz (X (v % 2)) (Z (v / 2))‖ ^ 2
  · rw [k]; /-> ⊢ … ≤ ‖y - xz ((1 - b) • X 0 + b • X 1) ((1 - d) • Z 0 + d • Z 1)‖ ^ 2 + ((1 - b) * b * (X 1 - X 0) ^ 2 + (1 - d) * d * (Z 1 - Z 0) ^ 2) -/ exact le_add_of_nonneg_right (by positivity)
  --> y : Space
  --> ⊢ ∑ v ∈ range 4, ((if v % 2 = 0 then 1 - b else b) * if v / 2 = 0 then 1 - d else d) * ‖y - xz (X (v % 2)) (Z (v / 2))‖ ^ 2 ≤ ‖y - xz ((1 - b) • X 0 + b • X 1) ((1 - d) • Z 0 + d • Z 1)‖ ^ 2 + V
  · rw [k]; /-> ⊢ … + ((1 - b) * b * (X 1 - X 0) ^ 2 + (1 - d) * d * (Z 1 - Z 0) ^ 2) ≤ ‖y - xz ((1 - b) • X 0 + b • X 1) ((1 - d) • Z 0 + d • Z 1)‖ ^ 2 + V -/ linarith [sq_nonneg ((2 * b - 1) * (X 1 - X 0)), sq_nonneg ((2 * d - 1) * (Z 1 - Z 0))]
variable {p : ℕ → ℝ} {X : ℕ → Space} {S : Space} {V : ℝ}
lemma Mix.aff (M : Mix p X S V) (a b : ℝ) (y : ℕ → ℝ) : ∑ v ∈ range 4, p v * (a + b * y v) = a + b * ∑ v ∈ range 4, p v * y v := by
  simp only [mul_add, sum_add_distrib, ← sum_mul, M.one, one_mul, mul_sum, mul_left_comm]
lemma Mix.tan (M : Mix p X S V) (s : ℕ) (y0 : ℝ) (y : Space) : ∑ v ∈ range 4, p v * gtan s y0 (‖y - X v‖ ^ 2) ≤ gv s (‖y - S‖ ^ 2) := by
  simp only [gtan, mul_sum]; rw [sum_comm]; refine sum_le_sum fun i _ => ?_
  --> i : ℕ;  x✝ : i ∈ range (gn s)
  --> ⊢ ∑ x ∈ range 4, p x * (gc s i * (rexp (-gx s i * y0) * (1 - gx s i * (‖y - X x‖ ^ 2 - y0)))) ≤ gc s i * rexp (-gx s i * ‖y - S‖ ^ 2)
  simp only [mul_left_comm (p _), ← mul_sum]; refine mul_le_mul_of_nonneg_left ?_ (gc_nn ..)
  --> ⊢ rexp (-gx s i * y0) * ∑ i_1 ∈ range 4, p i_1 * (1 - gx s i * (‖y - X i_1‖ ^ 2 - y0)) ≤ rexp (-gx s i * ‖y - S‖ ^ 2)
  rw [show -gx s i * ‖y - S‖ ^ 2 = -gx s i * y0 + -gx s i * (‖y - S‖ ^ 2 - y0) by ring, exp_add]
  --> ⊢ … ≤ rexp (-gx s i * y0) * rexp (-gx s i * (‖y - S‖ ^ 2 - y0))
  refine mul_le_mul_of_nonneg_left (le_trans ?_ (add_one_le_exp _)) (exp_pos _).le
  --> ⊢ ∑ i_1 ∈ range 4, p i_1 * (1 - gx s i * (‖y - X i_1‖ ^ 2 - y0)) ≤ -gx s i * (‖y - S‖ ^ 2 - y0) + 1
  have this (t) : 1 - gx s i * (t - y0) = 1 + gx s i * y0 + -gx s i * t := by ring
  simp only [this, M.aff]; /-> ⊢ 1 + gx s i * y0 + -gx s i * ∑ v ∈ range 4, p v * ‖y - X v‖ ^ 2 ≤ -gx s i * (‖y - S‖ ^ 2 - y0) + 1 -/ linarith [mul_le_mul_of_nonneg_left (M.lo y) (gx_nn s i)]
lemma Mix.le (M : Mix p X S V) {s t : ℕ} (h : infl s t V = 0) (y : Space) : GV s S y ≤ ∑ v ∈ range 4, p v * GV t (X v) y := by
  simp only [infl, Nat.add_eq_zero_iff, sum_eq_zero_iff, bad_iff] at h
  --> h : gn t = gn s ∧ ∀ i ∈ range (gn s), gx t i = gx s i ∧ gc s i * rexp (gx s i * V) ≤ gc t i
  simp only [GV_eq, mul_sum, h.1]; rw [sum_comm]; refine sum_le_sum fun i hi => ?_
  --> i : ℕ;  hi : i ∈ range (gn s)
  --> ⊢ gc s i * ga (gx s i) S y ≤ ∑ x ∈ range 4, p x * (gc t i * ga (gx t i) (X x) y)
  obtain ⟨a, b⟩ := h.2 i hi
  --> a : gx t i = gx s i;  b : gc s i * rexp (gx s i * V) ≤ gc t i
  simp only [mul_left_comm (p _), ← mul_sum, a]
  --> ⊢ gc s i * ga (gx s i) S y ≤ gc t i * ∑ i_1 ∈ range 4, p i_1 * ga (gx s i) (X i_1) y
  have : exp (-gx s i * (‖y - S‖ ^ 2 + V)) ≤ ∑ v ∈ range 4, p v * ga (gx s i) (X v) y := by
    refine le_trans (exp_le_exp.2 ?_) (convexOn_exp.map_sum_le (p := fun v => -gx s i * ‖y - X v‖ ^ 2) (fun v _ => M.nn v) M.one fun _ _ => trivial)
    --> ⊢ -gx s i * (‖y - S‖ ^ 2 + V) ≤ ∑ i_1 ∈ range 4, p i_1 • (-gx s i * ‖y - X i_1‖ ^ 2)
    simp only [smul_eq_mul, mul_left_comm (p _), ← mul_sum]; /-> ⊢ -gx s i * (‖y - S‖ ^ 2 + V) ≤ -gx s i * ∑ i ∈ range 4, p i * ‖y - X i‖ ^ 2 -/ linarith [mul_le_mul_of_nonneg_left (M.hi y) (gx_nn s i)]
  refine le_of_eq_of_le ?_ (mul_le_mul b this (exp_pos _).le (gc_nn ..))
  --> ⊢ gc s i * ga (gx s i) S y = gc s i * rexp (gx s i * V) * rexp (-gx s i * (‖y - S‖ ^ 2 + V))
  rw [mul_assoc, ← exp_add, ga]; congr 2; /-> ⊢ -gx s i * ‖y - S‖ ^ 2 = gx s i * V + -gx s i * (‖y - S‖ ^ 2 + V) -/ ring
lemma Mix.int (M : Mix p X S V) {s t : ℕ} (h : infl s t V = 0) {m : Fn} (h0 : ∀ x, 0 ≤ m x) (hm : ∀ w : Fn, Slow w → Integrable fun x => w x * m x) :
    ∫ y, GV s S y * m y ≤ ∑ v ∈ range 4, p v * ∫ y, GV t (X v) y * m y := by
  have I (v) (_ : v ∈ range 4) := (hm _ (slow_GV t (X v))).const_mul (p v)
  --> I : ∀ v ∈ range 4, Integrable (fun x => p v * (GV t (X v) x * m x)) volume
  simp only [← integral_const_mul]; rw [← integral_finsetSum _ I]
  --> ⊢ ∫ (y : Space), GV s S y * m y ≤ ∫ (a : Space), ∑ i ∈ range 4, p i * (GV t (X i) a * m a) ∂volume
  refine integral_mono (hm _ (slow_GV ..)) (integrable_finsetSum _ I) fun y => ?_
  --> y : Space  ⊢ GV s S y * m y ≤ ∑ i ∈ range 4, p i * (GV t (X i) y * m y)
  simp only [← mul_assoc, ← sum_mul]; /-> ⊢ GV s S y * m y ≤ (∑ i ∈ range 4, p i * GV t (X i) y) * m y -/ exact mul_le_mul_of_nonneg_right (M.le h y) (h0 y)
lemma Mix.ob (M : Mix p X S V) (R : Rad.Facts) {j st sp w th a b : ℕ} {c k : ℝ} {E : ℕ → ℝ} {P Q : Space} (h : ricok j 0 0 st c sp 2) (hL : rnode j = 0)
    (h1 : infl sp w V = 0) (h2 : infl st th V = 0)
    (H : ∀ v < 4, OB (fun u => Af (k - c) u u - atm a a P u - atm b b Q u - (Tf (GV th (X v)) u u + Wf (GV w (X v)) u u)) (E v)) :
    OQ k a b 2 P Q S (∑ v ∈ range 4, p v * E v) := by
  refine (OB.sum (range 4) fun v hv => (H v (mem_range.1 hv)).smul (M.nn v)).mono (fun u hu => ?_) le_rfl
  --> u : Space → ℝ;  hu : Trial u
  --> ⊢ ∑ i ∈ range 4, p i * (Af (k - c) u u - atm a a P u - atm b b Q u - (Tf (GV th (X i)) u u + Wf (GV w (X i)) u u)) ≤ Af k u u - atm a a P u - atm b b Q u - atm 2 2 S u
  have a1 : Wf (GV sp S) u u ≤ ∑ v ∈ range 4, p v * Wf (GV w (X v)) u u := M.int h1 (fun x => mul_self_nonneg (u x)) fun w hw => by fun_prop
  have a2 : Tf (GV st S) u u ≤ ∑ v ∈ range 4, p v * Tf (GV th (X v)) u u :=
    M.int h2 (m := fun x => ∑ k, pd (unit k) u x * pd (unit k) u x / 2) (fun x => sum_nonneg fun _ _ => div_nonneg (mul_self_nonneg _) zero_le_two) fun w hw => by fun_prop
  simp only [mul_sub, mul_add, sum_sub_distrib, sum_add_distrib, ← sum_mul, M.one, atm2 2 le_rfl]
  --> ⊢ 1 * Af (k - c) u u - 1 * atm a a P u - 1 * atm b b Q u - (∑ x ∈ range 4, p x * Tf (GV th (X x)) u u + ∑ x ∈ range 4, p x * Wf (GV w (X x)) u u) ≤ … - Wf (GV 2 S) u u
  simp only [Af]; /-> ⊢ 1 * (Tf (fun x => 1) u u + (k - c) * ip u u) - 1 * atm a a P u - 1 * atm b b Q u - … ≤ Tf (fun x => 1) u u + k * ip u u - atm a a P u - atm b b Q u - Wf (GV 2 S) u u -/ linarith [rad_cusp R h hL S hu]
end LB
end
end

-- Module Ints
section
noncomputable section
namespace LB
open QM MeasureTheory Finset Real Numerics
set_option maxHeartbeats 100000

/-- `f` is integrable, with integral `v`. -/
def HI (f : ℝ → ℝ) (v : ℝ) : Prop := Integrable f ∧ ∫ y, f y = v
lemma HI.lin {f g h : ℝ → ℝ} {u v w : ℝ} (hf : HI f u) (hg : HI g v) (a b : ℝ) (e : ∀ y, h y = a * f y + b * g y)
    (k : w = a * u + b * v) : HI h w := by
  rw [funext e, k]
  exact ⟨(hf.1.const_mul a).add (hg.1.const_mul b), by
    rw [integral_add (hf.1.const_mul a) (hg.1.const_mul b), integral_const_mul, integral_const_mul, hf.2, hg.2]⟩
lemma hi0 {p : ℝ} (hp : 0 < p) (v : ℝ) (m : ℕ) :
    HI (fun y => (y + v) ^ m * exp (-p * y ^ 2)) (√(π * (1 / p)) * mom0 m v (1 / p / 2)) := by
  have I (m : ℕ) : Integrable fun y => (y + v) ^ m * exp (-p * y ^ 2) := by
    simp only [add_pow, sum_mul]
    --> ⊢ Integrable (fun y => ∑ i ∈ range (m + 1), y ^ i * v ^ (m - i) * ↑(m.choose i) * rexp (-p * y ^ 2)) volume
    refine integrable_finset_sum _ fun i _ => ?_
    --> i : ℕ;  x✝ : i ∈ range (m + 1)
    --> ⊢ Integrable (fun y => y ^ i * v ^ (m - i) * ↑(m.choose i) * rexp (-p * y ^ 2)) volume
    have := (integrable_rpow_mul_exp_neg_mul_sq hp (s := i) (by linarith [i.cast_nonneg (α := ℝ)])).const_mul (v ^ (m - i) * m.choose i)
    --> this : Integrable (fun x => v ^ (m - i) * ↑(m.choose i) * (x ^ ↑i * rexp (-p * x ^ 2))) volume
    refine this.congr (.of_forall fun y => ?_); simp only [rpow_natCast]; /-> y : ℝ  ⊢ v ^ (m - i) * ↑(m.choose i) * (y ^ i * rexp (-p * y ^ 2)) = … -/ ring
  set M := fun m : ℕ => ∫ y, (y + v) ^ m * exp (-p * y ^ 2)
  have H (m : ℕ) : HI _ (M m) := ⟨I m, rfl⟩
  --> H : ∀ (m : ℕ), HI (fun y => (y + v) ^ m * rexp (-p * y ^ 2)) (M m)
  have R (m : ℕ) : M (m + 1) = v * M m + m * (1 / p / 2) * M (m - 1) := by
    have k := ((H (m - 1)).lin (H m) m (2 * p * v) (fun _ => rfl) rfl).lin (H (m + 1)) 1 (-2 * p) (fun _ => rfl) rfl
    --> k : HI (fun x => 1 * (↑m * ((x + v) ^ (m - 1) * rexp (-p * x ^ 2)) + 2 * p * v * ((x + v) ^ m * rexp (-p * x ^ 2))) + -2 * p * ((x + v) ^ (m + 1) * rexp (-p * x ^ 2))) (1 * (↑m * M (m - 1) + 2 * p * v * M m) + -2 * p * M (m + 1))
    have := k.2.symm.trans <| integral_eq_zero_of_hasDerivAt_of_integrable (fun y =>
      ((((hasDerivAt_id' y).add_const v).fun_pow m).fun_mul (((hasDerivAt_id' y).fun_pow 2).const_mul (-p)).exp).congr_deriv (by simp; ring)) k.1 (I m)
    --> this : 1 * (↑m * M (m - 1) + 2 * p * v * M m) + -2 * p * M (m + 1) = 0
    field_simp; /-> ⊢ M (m + 1) * p * 2 = v * M m * p * 2 + ↑m * M (m - 1) -/ linarith
  have Z : M 0 = √(π * (1 / p)) := by simp only [M, pow_zero, one_mul, integral_gaussian, mul_one_div]
  refine ⟨I m, ?_⟩
  --> ⊢ ∫ (y : ℝ), (fun y => (y + v) ^ m * rexp (-p * y ^ 2)) y = √(π * (1 / p)) * mom0 m v (1 / p / 2)
  show M m = _
  --> ⊢ M m = √(π * (1 / p)) * mom0 m v (1 / p / 2)
  induction m using Nat.twoStepInduction with
  --> ⊢ M 0 = √(π * (1 / p)) * mom0 0 v (1 / p / 2)
  | zero => rw [mom0, Z]; /-> ⊢ √(π * (1 / p)) = √(π * (1 / p)) * if 0 = 0 then 1.0 else if 0 = 1 then v else v * mom0 (0 - 1) v (1 / p / 2) + ↑(0 - 1) * (1 / p / 2) * mom0 (0 - 2) v (1 / p / 2) -/ norm_num
  --> ⊢ M 1 = √(π * (1 / p)) * mom0 1 v (1 / p / 2)
  | one => rw [mom0, R, Z]; /-> ⊢ v * √(π * (1 / p)) + ↑0 * (1 / p / 2) * √(π * (1 / p)) = √(π * (1 / p)) * if 1 = 0 then 1.0 else if 1 = 1 then v else v * mom0 (1 - 1) v (1 / p / 2) + ↑(1 - 1) * (1 / p / 2) * mom0 (1 - 2) v (1 / p / 2) -/ simp [mul_comm]
  --> a : M m = √(π * (1 / p)) * mom0 m v (1 / p / 2)
  --> b : M (m + 1) = √(π * (1 / p)) * mom0 (m + 1) v (1 / p / 2)
  --> ⊢ M (m + 2) = √(π * (1 / p)) * mom0 (m + 2) v (1 / p / 2)
  | more m a b => rw [mom0, R]; simp [a, b]; /-> ⊢ v * (√(π * p⁻¹) * mom0 (m + 1) v (p⁻¹ / 2)) + (↑m + 1) * (p⁻¹ / 2) * (√(π * p⁻¹) * mom0 m v (p⁻¹ / 2)) = √(π * p⁻¹) * (v * mom0 (m + 1) v (p⁻¹ / 2) + (↑m + 1) * (p⁻¹ / 2) * mom0 m v (p⁻¹ / 2)) -/ ring
def g1 (a : ℝ) : ℕ → ℕ → ℝ → ℝ
  | 0, l, y => y ^ l * exp (-a * y ^ 2)
  | d + 1, l, y => l * g1 a d (l - 1) y - 2 * a * g1 a d (l + 1) y
lemma g1_deriv (a : ℝ) (d l : ℕ) (y : ℝ) : HasDerivAt (fun y => g1 a d l y) (g1 a (d + 1) l y) y := by
  induction d generalizing l with
  | zero =>
    --> ⊢ HasDerivAt (fun y => g1 a 0 l y) (g1 a (0 + 1) l y) y
    simp only [g1]
    --> ⊢ HasDerivAt (fun y => y ^ l * rexp (-a * y ^ 2)) (↑l * (y ^ (l - 1) * rexp (-a * y ^ 2)) - 2 * a * (y ^ (l + 1) * rexp (-a * y ^ 2))) y
    exact (((hasDerivAt_id' y).fun_pow l).fun_mul (((hasDerivAt_id' y).fun_pow 2).const_mul (-a)).exp).congr_deriv (by simp; /-> ⊢ ↑l * y ^ (l - 1) * rexp (-(a * y ^ 2)) + -(y ^ l * (rexp (-(a * y ^ 2)) * (a * (2 * y)))) = ↑l * (y ^ (l - 1) * rexp (-(a * y ^ 2))) - 2 * a * (y ^ (l + 1) * rexp (-(a * y ^ 2))) -/ ring)
  --> ih : ∀ (l : ℕ), HasDerivAt (fun y => g1 a d l y) (g1 a (d + 1) l y) y
  --> ⊢ HasDerivAt (fun y => g1 a (d + 1) l y) (g1 a (d + 1 + 1) l y) y
  | succ d ih => exact ((ih (l - 1)).const_mul _).fun_sub ((ih (l + 1)).const_mul _)
lemma int_jone {a b c : ℝ} (hp : 0 < a + b + c) (A B C : ℝ) (l d m e : ℕ) :
    HI (fun y => exp (-c * (y - C) ^ 2) * (g1 a d l (y - A) * g1 b e m (y - B))) (jone a A l d b B m e c C) := by
  simp only [jone]
  --> ⊢ HI … (rexp ((c * (C - B) - a * (B - A)) * ((c * (C - B) - a * (B - A)) * (1 / (a + b + c))) - a * (B - A) * (B - A) - c * (C - B) * (C - B)) * √(π * (1 / (a + b + c))) * mom3 d e a l b m (B - A) ((c * (C - B) - a * (B - A)) * (1 / (a + b + c))) (1 / (a + b + c) / 2))
  induction d generalizing l with
  | succ d ih =>
    --> ih : ∀ (l : ℕ), HI (fun y => rexp (-c * (y - C) ^ 2) * (g1 a d l (y - A) * g1 b e m (y - B))) (rexp ((c * (C - B) - a * (B - A)) * ((c * (C - B) - a * (B - A)) * (1 / (a + b + c))) - a * (B - A) * (B - A) - c * (C - B) * (C - B)) * √(π * (1 / (a + b + c))) * mom3 d e a l b m (B - A) ((c * (C - B) - a * (B - A)) * (1 / (a + b + c))) (1 / (a + b + c) / 2))
    --> ⊢ HI (fun y => rexp (-c * (y - C) ^ 2) * (g1 a (d + 1) l (y - A) * g1 b e m (y - B))) (… * mom3 (d + 1) e a l b m (B - A) … (1 / (a + b + c) / 2))
    refine (ih (l - 1)).lin (ih (l + 1)) l (-2 * a) (fun y => by rw [g1]; ring) ?_
    rw [mom3, if_neg (Nat.succ_ne_zero _), Nat.add_sub_cancel]; split_ifs with h <;> [(subst h; rw [show (0.0 : ℝ) = 0 by norm_num]; push_cast; ring); (push_cast; /-> h : ¬l = 0  ⊢ (long) -/ ring)]
  | zero =>
  --> ⊢ HI (fun y => rexp (-c * (y - C) ^ 2) * (g1 a 0 l (y - A) * g1 b e m (y - B))) (… * mom3 0 e a l b m (B - A) … (1 / (a + b + c) / 2))
  rw [mom3, if_pos rfl]
  --> ⊢ HI … (… * mom2 e l b m (B - A) … (1 / (a + b + c) / 2))
  induction e generalizing m with
  | succ e ih =>
    --> ih : ∀ (m : ℕ), HI (fun y => rexp (-c * (y - C) ^ 2) * (g1 a 0 l (y - A) * g1 b e m (y - B))) (rexp ((c * (C - B) - a * (B - A)) * ((c * (C - B) - a * (B - A)) * (1 / (a + b + c))) - a * (B - A) * (B - A) - c * (C - B) * (C - B)) * √(π * (1 / (a + b + c))) * mom2 e l b m (B - A) ((c * (C - B) - a * (B - A)) * (1 / (a + b + c))) (1 / (a + b + c) / 2))
    --> ⊢ HI (fun y => rexp (-c * (y - C) ^ 2) * (g1 a 0 l (y - A) * g1 b (e + 1) m (y - B))) (… * mom2 (e + 1) l b m (B - A) … (1 / (a + b + c) / 2))
    refine (ih (m - 1)).lin (ih (m + 1)) m (-2 * b) (fun y => by simp only [g1]; ring) ?_
    rw [mom2, if_neg (Nat.succ_ne_zero _), Nat.add_sub_cancel]; split_ifs with h <;> [(subst h; rw [show (0.0 : ℝ) = 0 by norm_num]; push_cast; ring); (push_cast; /-> h : ¬m = 0  ⊢ (long) -/ ring)]
  | zero =>
  --> ⊢ HI (fun y => rexp (-c * (y - C) ^ 2) * (g1 a 0 l (y - A) * g1 b 0 m (y - B))) (… * mom2 0 l b m (B - A) … (1 / (a + b + c) / 2))
  rw [mom2, if_pos rfl]; simp only [g1]
  --> ⊢ HI (fun y => rexp (-c * (y - C) ^ 2) * ((y - A) ^ l * rexp (-a * (y - A) ^ 2) * ((y - B) ^ m * rexp (-b * (y - B) ^ 2)))) (… * mom1 l m (B - A) … (1 / (a + b + c) / 2))
  induction l generalizing m with
  | succ l ih =>
    --> ih : ∀ (m : ℕ), HI (fun y => rexp (-c * (y - C) ^ 2) * ((y - A) ^ l * rexp (-a * (y - A) ^ 2) * ((y - B) ^ m * rexp (-b * (y - B) ^ 2)))) (rexp ((c * (C - B) - a * (B - A)) * ((c * (C - B) - a * (B - A)) * (1 / (a + b + c))) - a * (B - A) * (B - A) - c * (C - B) * (C - B)) * √(π * (1 / (a + b + c))) * mom1 l m (B - A) ((c * (C - B) - a * (B - A)) * (1 / (a + b + c))) (1 / (a + b + c) / 2))
    --> ⊢ HI (fun y => rexp (-c * (y - C) ^ 2) * ((y - A) ^ (l + 1) * rexp (-a * (y - A) ^ 2) * …)) (… * mom1 (l + 1) m (B - A) … (1 / (a + b + c) / 2))
    refine (ih (m + 1)).lin (ih m) 1 (B - A) (fun y => by ring) ?_
    rw [mom1]; simp; ring
  | zero =>
  --> ⊢ HI (fun y => rexp (-c * (y - C) ^ 2) * ((y - A) ^ 0 * rexp (-a * (y - A) ^ 2) * …)) (… * mom1 0 m (B - A) … (1 / (a + b + c) / 2))
  rw [mom1, if_pos rfl]
  --> ⊢ HI … (… * mom0 m … (1 / (a + b + c) / 2))
  set v := (c * (C - B) - a * (B - A)) * (1 / (a + b + c)) with hv
  --> ⊢ HI … (rexp ((c * (C - B) - a * (B - A)) * v - a * (B - A) * (B - A) - c * (C - B) * (C - B)) * √(π * (1 / (a + b + c))) * mom0 m v (1 / (a + b + c) / 2))
  have k := hi0 hp v m
  --> k : HI (fun y => (y + v) ^ m * rexp (-(a + b + c) * y ^ 2)) (√(π * (1 / (a + b + c))) * mom0 m v (1 / (a + b + c) / 2))
  have k' : HI _ _ := ⟨k.1.comp_sub_right (B + v), (integral_sub_right_eq_self _ (B + v)).trans k.2⟩
  --> k' : HI (fun t => (t - (B + v) + v) ^ m * rexp (-(a + b + c) * (t - (B + v)) ^ 2)) (√(π * (1 / (a + b + c))) * mom0 m v (1 / (a + b + c) / 2))
  refine k'.lin k' (exp ((c * (C - B) - a * (B - A)) * v - a * (B - A) * (B - A) - c * (C - B) * (C - B))) 0 (fun y => ?_) (by ring)
  --> y : ℝ
  --> ⊢ … = … * ((y - (B + v) + v) ^ m * rexp (-(a + b + c) * (y - (B + v)) ^ 2)) + 0 * ((y - (B + v) + v) ^ m * rexp (-(a + b + c) * (y - (B + v)) ^ 2))
  have : exp ((c * (C - B) - a * (B - A)) * v - a * (B - A) * (B - A) - c * (C - B) * (C - B)) * exp (-(a + b + c) * (y - (B + v)) ^ 2) =
      exp (-c * (y - C) ^ 2) * exp (-a * (y - A) ^ 2) * exp (-b * (y - B) ^ 2) := by
    simp only [← exp_add, hv]; congr 1; field_simp; /-> ⊢ (c * (C - B) - a * (B - A)) ^ 2 - a * (B - A) ^ 2 * (a + b + c) - c * (C - B) ^ 2 * (a + b + c) + -((a + b + c) * y - (B * (a + b + c) + (c * (C - B) - a * (B - A)))) ^ 2 = (a + b + c) * (-(c * (y - C) ^ 2) + -(a * (y - A) ^ 2) + -(b * (y - B) ^ 2)) -/ ring
  rw [show y - (B + v) + v = y - B by ring]
  --> ⊢ … = … * ((y - B) ^ m * …) + 0 * ((y - B) ^ m * …)
  linear_combination -(y - B) ^ m * this

def co (A : Space) (k : ℕ) : ℝ := if k = 0 then A 0 else if k = 1 then A 1 else A 2
def pg (a : ℝ) (A : Space) (l d : ℕ → ℕ) : Fn := fun x =>
  g1 a (d 0) (l 0) (x 0 - A 0) * g1 a (d 1) (l 1) (x 1 - A 1) * g1 a (d 2) (l 2) (x 2 - A 2)
lemma trial_pg {a : ℝ} (ha : 0 < a) (A : Space) (l d : ℕ → ℕ) : Trial (pg a A l d) := by
  have S (F y : Fn) (h : ∀ l, Trial fun x => g1 a 0 l (y x) * F x) (d l : ℕ) : Trial fun x => g1 a d l (y x) * F x := by
    induction d generalizing l with
    --> d : ℕ → ℕ  ⊢ Trial fun x => g1 a 0 l (y x) * F x
    | zero => exact h l
    | succ d ih =>
      --> ih : ∀ (l : ℕ), Trial fun x => g1 a d l (y x) * F x  ⊢ Trial fun x => g1 a (d + 1) l (y x) * F x
      have : Trial _ := TV.sub_mem (TV.smul_mem (l : ℝ) (ih (l - 1))) (TV.smul_mem (2 * a) (ih (l + 1)))
      --> this : Trial ((↑l • fun x => g1 a d (l - 1) (y x) * F x) - (2 * a) • fun x => g1 a d (l + 1) (y x) * F x)
      refine Eq.subst (motive := Trial) ?_ this; ext x; simp [g1]; /-> x : Space  ⊢ ↑l * (g1 a d (l - 1) (y x) * F x) - 2 * a * (g1 a d (l + 1) (y x) * F x) = (↑l * g1 a d (l - 1) (y x) - 2 * a * g1 a d (l + 1) (y x)) * F x -/ ring
  have R {f g h : Fn} (k : Trial fun x => h x * (f x * g x)) : Trial fun x => f x * (g x * h x) := by
    convert k using 2; /-> ⊢ f x✝ * (g x✝ * h x✝) = h x✝ * (f x✝ * g x✝) -/ ring
  unfold pg; simp only [mul_assoc]
  --> ⊢ Trial fun x => g1 a (d 0) (l 0) (x.ofLp 0 - A.ofLp 0) * (g1 a (d 1) (l 1) (x.ofLp 1 - A.ofLp 1) * g1 a (d 2) (l 2) (x.ofLp 2 - A.ofLp 2))
  refine S _ _ (fun l0 => R (S _ _ (fun l2 => R (S _ _ (fun l1 => ?_) _ _)) _ _)) _ _
  --> l0 l2 l1 : ℕ
  --> ⊢ Trial fun x => g1 a 0 l1 (x.ofLp 1 - A.ofLp 1) * (g1 a 0 l2 (x.ofLp 2 - A.ofLp 2) * g1 a 0 l0 (x.ofLp 0 - A.ofLp 0))
  refine Eq.subst (motive := Trial) ?_ (trial_gto (A := A) (l := ![l0, l1, l2]) ha); ext x
  --> x : Space  ⊢ gto a A ![l0, l1, l2] x = …
  simp only [gto, g1, nsq, Fin.sum_univ_three, Fin.prod_univ_three, mul_add, exp_add]; simp; ring
lemma pd_pg (a : ℝ) (A : Space) (l d : ℕ → ℕ) (k : Fin 3) : pd (unit k) (pg a A l d) = pg a A l fun j => d j + dk k j := by
  ext x
  --> x : Space  ⊢ pd (unit k) (pg a A l d) x = pg a A l (fun j => d j + dk (↑k) j) x
  have D (i : Fin 3) (d l : ℕ) : HasFDerivAt (fun x : Space => g1 a d l (x i - A i)) _ x :=
    (g1_deriv a d l _).comp_hasFDerivAt x ((EuclideanSpace.proj (𝕜 := ℝ) i).hasFDerivAt.sub_const (A i))
  --> D : ∀ (i : Fin 3) (d l : ℕ), HasFDerivAt (fun x => g1 a d l (x.ofLp i - A.ofLp i)) (g1 a (d + 1) l (x.ofLp i - A.ofLp i) • EuclideanSpace.proj i) x
  have := (((D 0 (d 0) (l 0)).fun_mul (D 1 (d 1) (l 1))).fun_mul (D 2 (d 2) (l 2))).fderiv
  unfold pd pg; rw [this]
  fin_cases k <;> simp [unit, dk] <;> ring
lemma int_pg {a b c : ℝ} (hp : 0 < a + b + c) (A B C : Space) (l d m e : ℕ → ℕ) :
    ∫ x, ga c C x * (pg a A l d x * pg b B m e x) = ∏ k ∈ range 3, jone a (co A k) (l k) (d k) b (co B k) (m k) (e k) c (co C k) := by
  have := int_prod fun k y => exp (-c * (y - C k) ^ 2) * (g1 a (d k) (l k) (y - A k) * g1 b (e k) (m k) (y - B k))
  --> this : ∫ (x : Space), ∏ k, rexp (-c * (x.ofLp k - C.ofLp k) ^ 2) * (g1 a (d ↑k) (l ↑k) (x.ofLp k - A.ofLp k) * g1 b (e ↑k) (m ↑k) (x.ofLp k - B.ofLp k)) = ∏ k, ∫ (y : ℝ), rexp (-c * (y - C.ofLp k) ^ 2) * (g1 a (d ↑k) (l ↑k) (y - A.ofLp k) * g1 b (e ↑k) (m ↑k) (y - B.ofLp k))
  simp only [(int_jone hp _ _ _ _ _ _ _).2] at this
  --> this : ∫ (x : Space), ∏ x_1, rexp (-c * (x.ofLp x_1 - C.ofLp x_1) ^ 2) * (g1 a (d ↑x_1) (l ↑x_1) (x.ofLp x_1 - A.ofLp x_1) * g1 b (e ↑x_1) (m ↑x_1) (x.ofLp x_1 - B.ofLp x_1)) = ∏ x, jone a (A.ofLp x) (l ↑x) (d ↑x) b (B.ofLp x) (m ↑x) (e ↑x) c (C.ofLp x)
  refine Eq.trans (Eq.trans ?_ this) ?_
  --> ⊢ … = ∫ (x : Space), ∏ x_1, rexp (-c * (x.ofLp x_1 - C.ofLp x_1) ^ 2) * (g1 a (d ↑x_1) (l ↑x_1) (x.ofLp x_1 - A.ofLp x_1) * g1 b (e ↑x_1) (m ↑x_1) (x.ofLp x_1 - B.ofLp x_1))
  · congr 1; ext x; simp [ga_prod, pg, Fin.prod_univ_three]; ring
  --> ⊢ ∏ x, jone a (A.ofLp x) (l ↑x) (d ↑x) b (B.ofLp x) (m ↑x) (e ↑x) c (C.ofLp x) = …
  · simp [Fin.prod_univ_three, prod_range_succ, co]
lemma be_pos (s i : ℕ) : 0 < be s i := lt_max_of_lt_right (by norm_num)
def bd (s i : ℕ) (A : Space) (d : ℕ → ℕ) : TV := ⟨pg (be s i) A (bl s i) d, trial_pg (be_pos s i) _ _ _⟩
def Ab (k : ℝ) (s i : ℕ) (A : Space) : RV := lc 4 (acf k) fun m => inc (bd s i A fun x => 2 * dk m x)
def I3 (s i : ℕ) (A : Space) (d : ℕ → ℕ) (j : ℕ) (B : Space) (e : ℕ → ℕ) (c : ℝ) (C : Space) : ℝ :=
  ∏ k ∈ range 3, jone (be s i) (co A k) (bl s i k) (d k) (be s j) (co B k) (bl s j k) (e k) c (co C k)
variable (s i j w : ℕ) (A B C : Space) (d e : ℕ → ℕ)
lemma int_bd {c : ℝ} (hc : 0 ≤ c) : ∫ x, ga c C x * ((bd s i A d).1 x * (bd s j B e).1 x) = I3 s i A d j B e c C :=
  int_pg (by linarith [be_pos s i, be_pos s j]) ..
lemma int_GV {f : Fn} (hf : Rapid f) : ∫ x, GV w C x * f x = ∑ t ∈ range (gn w), gc w t * ∫ x, ga (gx w t) C x * f x := by
  simp only [GV_eq, sum_mul, mul_assoc]
  --> ⊢ ∫ (x : Space), ∑ x_1 ∈ range (gn w), gc w x_1 * (ga (gx w x_1) C x * f x) = …
  rw [integral_finset_sum _ fun t _ => by fun_prop]; /-> ⊢ ∑ i ∈ range (gn w), ∫ (a : Space), gc w i * (ga (gx w i) C a * f a) = … -/ simp only [integral_const_mul]
lemma rapid_mul (f g : TV) : Rapid fun x => f.1 x * g.1 x := by
  obtain ⟨f, (hf : Trial f)⟩ := f; obtain ⟨g, (hg : Trial g)⟩ := g; show Rapid fun x => f x * g x; /-> f : Space → ℝ;  hf : Trial f;  g : Space → ℝ;  hg : Trial g -/ fun_prop
lemma IP_bd : IP (inc (bd s i A d)) (inc (bd s j B e)) = I3 s i A d j B e 0 B := by
  rw [← int_bd _ _ _ _ _ _ _ _ le_rfl]; simp only [ga, neg_zero, zero_mul, exp_zero, one_mul]; /-> ⊢ (IP (inc (bd s i A d))) (inc (bd s j B e)) = ∫ (x : Space), ↑(bd s i A d) x * ↑(bd s j B e) x -/ rfl
lemma WB_bd : WB w C (bd s i A d) (bd s j B e) = ∑ t ∈ range (gn w), gc w t * I3 s i A d j B e (gx w t) C := by
  simp only [← int_bd _ _ _ _ _ _ _ _ (gx_nn _ _)]; /-> ⊢ … = ∑ x ∈ range (gn w), gc w x * ∫ (x_1 : Space), ga (gx w x) C x_1 * (↑(bd s i A d) x_1 * ↑(bd s j B e) x_1) -/ exact int_GV _ _ (rapid_mul _ _)
lemma TB_bd : TB w C (bd s i A fun _ => 0) (bd s j B fun _ => 0) = ∑ m ∈ range 3, WB w C (bd s i A (dk m)) (bd s j B (dk m)) / 2 := by
  rw [Finset.sum_range]
  --> ⊢ … = ∑ i_1, ((WB w C) (bd s i A (dk ↑i_1))) (bd s j B (dk ↑i_1)) / 2
  simp only [TB, WB, mkBF, LinearMap.mk₂_apply, bd]
  --> ⊢ Tf (GV w C) (pg (be s i) A (bl s i) fun x => 0) (pg (be s j) B (bl s j) fun x => 0) = ∑ i_1, Wf (GV w C) (pg (be s i) A (bl s i) (dk ↑i_1)) (pg (be s j) B (bl s j) (dk ↑i_1)) / 2
  simp only [Tf, Wf, pd_pg, zero_add, mul_sum, ← mul_div_assoc, ← integral_div]
  --> ⊢ ∫ (x : Space), ∑ x_1, GV w C x * (pg (be s i) A (bl s i) (fun j => dk (↑x_1) j) x * pg (be s j) B (bl s j) (fun j => dk (↑x_1) j) x) / 2 = ∑ i_1, ∫ (a : Space), GV w C a * (pg (be s i) A (bl s i) (dk ↑i_1) a * pg (be s j) B (bl s j) (dk ↑i_1) a) / 2
  refine integral_finset_sum _ fun m _ => ?_
  --> m : Fin 3;  x✝ : m ∈ univ
  --> ⊢ Integrable (fun x => GV w C x * (pg (be s i) A (bl s i) (fun j => dk (↑m) j) x * pg (be s j) B (bl s j) (fun j => dk (↑m) j) x) / 2) volume
  have := trial_pg (be_pos s i) A (bl s i) (dk m); have := trial_pg (be_pos s j) B (bl s j) (dk m); /-> this✝ : Trial (pg (be s i) A (bl s i) (dk ↑m));  this : Trial (pg (be s j) B (bl s j) (dk ↑m)) -/ fun_prop
lemma IP_Ab (k : ℝ) (v : TV) : IP (Ab k s i A) (inc v) = AB k (bd s i A fun _ => 0) v := by
  rw [Ab, lc_left, sum_range_succ, Finset.sum_range]
  --> ⊢ ∑ i_1, acf k ↑i_1 * (IP (inc (bd s i A fun x => 2 * dk (↑i_1) x))) (inc v) + acf k 3 * (IP (inc (bd s i A fun x => 2 * dk 3 x))) (inc v) = ((AB k) (bd s i A fun x => 0)) v
  obtain ⟨v, (hv : Trial v)⟩ := v
  --> v : Space → ℝ;  hv : Trial v
  --> ⊢ ∑ i_1, acf k ↑i_1 * … (inc ⟨v, hv⟩) + acf k 3 * … (inc ⟨v, hv⟩) = ((AB k) (bd s i A fun x => 0)) ⟨v, hv⟩
  show ∑ m : Fin 3, acf k m * ip (pg (be s i) A (bl s i) fun x => 2 * dk m x) v + k * ip (pg (be s i) A (bl s i) fun x => 0) v = Tf (fun _ => 1) (pg (be s i) A (bl s i) fun _ => 0) v + k * ip (pg (be s i) A (bl s i) fun _ => 0) v
  --> ⊢ ∑ m, acf k ↑m * ip (pg (be s i) A (bl s i) fun x => 2 * dk (↑m) x) v + k * ip (pg (be s i) A (bl s i) fun x => 0) v = Tf (fun x => 1) (pg (be s i) A (bl s i) fun x => 0) v + k * ip (pg (be s i) A (bl s i) fun x => 0) v
  congr 1
  --> ⊢ ∑ m, acf k ↑m * ip (pg (be s i) A (bl s i) fun x => 2 * dk (↑m) x) v = Tf (fun x => 1) (pg (be s i) A (bl s i) fun x => 0) v
  have T := trial_pg (be_pos s i) A (bl s i)
  --> T : ∀ (d : ℕ → ℕ), Trial (pg (be s i) A (bl s i) d)
  simp only [Tf, one_mul, pd_pg]
  --> ⊢ … = ∫ (x : Space), ∑ x_1, pg (be s i) A (bl s i) (fun j => 0 + dk (↑x_1) j) x * pd (unit x_1) v x / 2
  rw [integral_finset_sum _ fun m _ => by fun_prop]
  --> ⊢ … = ∑ i_1, ∫ (a : Space), pg (be s i) A (bl s i) (fun j => 0 + dk (↑i_1) j) a * pd (unit i_1) v a / 2
  refine sum_congr rfl fun m _ => ?_
  --> m : Fin 3;  x✝ : m ∈ univ
  --> ⊢ … = ∫ (a : Space), pg (be s i) A (bl s i) (fun j => 0 + dk (↑m) j) a * pd (unit m) v a / 2
  rw [integral_div, by_parts (by fun_prop) hv, pd_pg, acf, if_neg (by omega)]
  --> ⊢ -0.5 * … = (-∫ (x : Space), pg (be s i) A (bl s i) (fun j => 0 + dk (↑m) j + dk (↑m) j) x * v x) / 2
  simp only [ip, zero_add, two_mul]; /-> ⊢ -0.5 * ∫ (x : Space), pg (be s i) A (bl s i) (fun x => dk (↑m) x + dk (↑m) x) x * v x = (-∫ (x : Space), pg (be s i) A (bl s i) (fun j => dk (↑m) j + dk (↑m) j) x * v x) / 2 -/ ring
lemma IP_WW0 (w' : ℕ) (D : Space) (f g : TV) : IP (mulW w C f) (mulW w' D g) =
    ∑ t ∈ range (gn w), gc w t * ∑ u ∈ range (gn w'), gc w' u * ∫ x, ga (gx w t) C x * ga (gx w' u) D x * (f.1 x * g.1 x) := by
  have h := rapid_mul f g
  --> h : Rapid fun x => ↑f x * ↑g x
  show ∫ x, GV w C x * f.1 x * (GV w' D x * g.1 x) = _
  --> ⊢ ∫ (x : Space), GV w C x * ↑f x * (GV w' D x * ↑g x) = …
  simp only [mul_mul_mul_comm (GV w C _) (f.1 _)]
  --> ⊢ ∫ (x : Space), GV w C x * GV w' D x * (↑f x * ↑g x) = …
  obtain ⟨F, hF⟩ : ∃ F : Fn, ∀ x, f.1 x * g.1 x = F x := ⟨_, fun _ => rfl⟩
  simp only [hF] at h ⊢; simp only [mul_assoc]
  --> h : Rapid fun x => F x
  --> ⊢ ∫ (x : Space), GV w C x * (GV w' D x * F x) = ∑ x ∈ range (gn w), gc w x * ∑ x_1 ∈ range (gn w'), gc w' x_1 * ∫ (x_2 : Space), ga (gx w x) C x_2 * (ga (gx w' x_1) D x_2 * F x_2)
  rw [int_GV _ _ (by fun_prop)]
  --> ⊢ ∑ t ∈ range (gn w), gc w t * ∫ (x : Space), ga (gx w t) C x * (GV w' D x * F x) = …
  refine sum_congr rfl fun t _ => ?_
  --> t : ℕ;  x✝ : t ∈ range (gn w)
  --> ⊢ … = gc w t * ∑ x ∈ range (gn w'), gc w' x * ∫ (x_1 : Space), ga (gx w t) C x_1 * (ga (gx w' x) D x_1 * F x_1)
  simp only [mul_left_comm (ga (gx w t) C _)]; /-> ⊢ gc w t * ∫ (x : Space), GV w' D x * (ga (gx w t) C x * F x) = gc w t * ∑ x ∈ range (gn w'), gc w' x * ∫ (x_1 : Space), ga (gx w' x) D x_1 * (ga (gx w t) C x_1 * F x_1) -/ rw [int_GV _ _ (by fun_prop)]
lemma ga_two {a b : ℝ} (ha : 0 ≤ a) (hb : 0 ≤ b) (P Q x : Space) :
    ga a P x * ga b Q x = ga (a * b / (a + b)) P Q * ga (a + b) ((a + b)⁻¹ • (a • P + b • Q)) x := by
  by_cases h : a + b = 0
  --> h : a + b = 0
  · obtain rfl : a = 0 := by linarith
    --> ⊢ ga 0 P x * ga b Q x = ga (0 * b / (0 + b)) P Q * ga (0 + b) ((0 + b)⁻¹ • (0 • P + b • Q)) x
    obtain rfl : b = 0 := by linarith
    --> ⊢ ga 0 P x * ga 0 Q x = ga (0 * 0 / (0 + 0)) P Q * ga (0 + 0) ((0 + 0)⁻¹ • (0 • P + 0 • Q)) x
    simp [ga]
  --> h : ¬a + b = 0
  simp only [ga, ← exp_add, nsq, Fin.sum_univ_three]; congr 1
  simp only [PiLp.smul_apply, PiLp.add_apply, smul_eq_mul]; field_simp; ring
end LB
end
end

-- Module Typ
def Typ.Facts : Prop :=
  (∀ «s» : ℕ, «s» < (Numerics.«tcount») → (((0 : ℝ) < (Numerics.«tk» «s»)) ∧ (((0 : ℝ) < (Numerics.«tpar» «s»)) ∧ (((0 : ℝ) < (Numerics.«td0» «s»)) ∧ (((0 : ℝ) < (Numerics.«tk0» «s»)) ∧ (((0 : ℝ) < (Numerics.«tsp» «s»)) ∧ (((Numerics.«tps» «s») ≤ (Numerics.«tn» «s»)) ∧ ((∀ … (the rest restates the numerics in Lean)
section
noncomputable section
namespace LB
open QM MeasureTheory Finset Real Numerics
set_option maxHeartbeats 100000

def b0 (s i : ℕ) (P : Space) : TV := bd s i P fun x => 2 * dk 3 x
lemma b0_eq (s i : ℕ) (P : Space) : b0 s i P = bd s i P fun _ => 0 := rfl
lemma IP_Ab0 (k : ℝ) (s i : ℕ) (P : Space) (v : TV) : IP (Ab k s i P) (inc v) = AB k (b0 s i P) v := IP_Ab ..
lemma jone_self (a b c A : ℝ) (l d m e : ℕ) : jone a A l d b A m e c A = jone a 0 l d b 0 m e c 0 := by
  simp only [jone, sub_self]
lemma g1_neg (a y : ℝ) (d l : ℕ) : g1 a d l (-y) = (-1) ^ (d + l) * g1 a d l y := by
  induction d generalizing l with
  --> ⊢ g1 a 0 l (-y) = (-1) ^ (0 + l) * g1 a 0 l y
  | zero => simp only [g1, zero_add, neg_sq]; rw [neg_pow]; /-> ⊢ (-1) ^ l * y ^ l * rexp (-a * y ^ 2) = (-1) ^ l * (y ^ l * rexp (-a * y ^ 2)) -/ ring
  --> ih : ∀ (l : ℕ), g1 a d l (-y) = (-1) ^ (d + l) * g1 a d l y
  --> ⊢ g1 a (d + 1) l (-y) = (-1) ^ (d + 1 + l) * g1 a (d + 1) l y
  | succ d ih => simp only [g1, ih]; /-> ⊢ ↑l * ((-1) ^ (d + (l - 1)) * g1 a d (l - 1) y) - 2 * a * ((-1) ^ (d + (l + 1)) * g1 a d (l + 1) y) = (-1) ^ (d + 1 + l) * (↑l * g1 a d (l - 1) y - 2 * a * g1 a d (l + 1) y) -/ cases l <;> simp <;> ring
lemma jone_odd {a b c : ℝ} (h : 0 < a + b + c) {l m : ℕ} (o : Odd (l + m)) (d e : ℕ) : jone a 0 l (2 * d) b 0 m (2 * e) c 0 = 0 := by
  rw [← (int_jone h ..).2, ← CharZero.neg_eq_self_iff, ← integral_neg, ← integral_neg_eq_self]
  --> ⊢ ∫ (x : ℝ), -(rexp (-c * (-x - 0) ^ 2) * (g1 a (2 * d) l (-x - 0) * g1 b (2 * e) m (-x - 0))) = ∫ (y : ℝ), (fun y => rexp (-c * (y - 0) ^ 2) * (g1 a (2 * d) l (y - 0) * g1 b (2 * e) m (y - 0))) y
  congr 1; ext y
  --> y : ℝ  ⊢ -(rexp (-c * (-y - 0) ^ 2) * (g1 a (2 * d) l (-y - 0) * g1 b (2 * e) m (-y - 0))) = …
  have := o.neg_one_pow (α := ℝ)
  --> this : (-1) ^ (l + m) = -1
  simp only [sub_zero, g1_neg, neg_sq, pow_add, pow_mul, one_pow, one_mul] at this ⊢
  --> this : (-1) ^ l * (-1) ^ m = -1
  --> ⊢ -(rexp (-c * y ^ 2) * ((-1) ^ l * g1 a (2 * d) l y * ((-1) ^ m * g1 b (2 * e) m y))) = rexp (-c * y ^ 2) * (g1 a (2 * d) l y * g1 b (2 * e) m y)
  linear_combination -exp (-c * y ^ 2) * g1 a (2 * d) l y * g1 b (2 * e) m y * this
lemma ocz_eq (s i d j e : ℕ) {c : ℝ} (hc : 0 ≤ c) (P : Space) :
    I3 s i P (fun x => 2 * dk d x) j P (fun x => 2 * dk e x) c P = ocz s i d j e c := by
  have : I3 s i P (fun x => 2 * dk d x) j P (fun x => 2 * dk e x) c P = oc s i d j e c := prod_congr rfl fun k _ => jone_self ..
  rw [this, ocz]; split_ifs with h; /-> h : oodd s i j = 0  ⊢ oc s i d j e c = oc s i d j e c -/ rfl
  --> h : ¬oodd s i j = 0  ⊢ oc s i d j e c = 0
  obtain ⟨k, hk, h⟩ := exists_ne_zero_of_sum_ne_zero h
  --> k : ℕ;  hk : k ∈ range 3;  h : (bl s i k + bl s j k) % 2 ≠ 0
  exact prod_eq_zero hk (jone_odd (by linarith [be_pos s i, be_pos s j]) (Nat.odd_iff.2 (by omega)) ..)
lemma lc_lc {V : Type*} [AddCommGroup V] [Module ℝ V] (A : BF V) (n m : ℕ) (c d : ℕ → ℝ) (b e : ℕ → V) :
    A (lc n c b) (lc m d e) = ∑ i ∈ range n, c i * ∑ j ∈ range m, d j * A (b i) (e j) := by
  rw [lc_left]; /-> ⊢ ∑ i ∈ range n, c i * (A (b i)) (lc m d e) = ∑ i ∈ range n, c i * ∑ j ∈ range m, d j * (A (b i)) (e j) -/ simp only [lc_right]
lemma IP_sub (a b : RV) : IP (a - b) (a - b) = IP a a - 2 * IP a b + IP b b := by
  simp only [map_sub, LinearMap.sub_apply, pos_IP.sy b a]; /-> ⊢ (IP a) a - (IP a) b - ((IP a) b - (IP b) b) = (IP a) a - 2 * (IP a) b + (IP b) b -/ ring
section
variable (s i j a : ℕ) (P : Space)
lemma oA_eq (e : ℕ) : IP (Ab (tk s) s i P) (inc (bd s j P fun x => 2 * dk e x)) = oA s i j e := by
  simp only [Ab, lc_left, IP_bd, ocz_eq _ _ _ _ _ le_rfl, oA]
lemma oA3 : AB (tk s) (b0 s i P) (b0 s j P) = oA s i j 3 := by rw [← IP_Ab0, b0, oA_eq]
lemma oAA_eq : IP (Ab (tk s) s i P) (Ab (tk s) s j P) = oAA s i j := by
  rw [Ab.eq_1 _ _ j, lc_right]; /-> ⊢ ∑ i_1 ∈ range 4, acf (tk s) i_1 * (IP (Ab (tk s) s i P)) (inc (bd s j P fun x => 2 * dk i_1 x)) = oAA s i j -/ simp only [oA_eq, oAA]
lemma oW_eq (e : ℕ) : WB (tw s) P (b0 s i P) (bd s j P fun x => 2 * dk e x) = oW s i j e := by
  simp only [b0, WB_bd, ocz_eq _ _ _ _ _ (gx_nn _ _), oW]
lemma oW3 : WB (tw s) P (b0 s i P) (b0 s j P) = oW s i j 3 := oW_eq ..
lemma oWA_eq : IP (mulW (tw s) P (b0 s i P)) (Ab (tk s) s j P) = oWA s i j := by
  simp only [Ab, lc_right, IP_mulW, oW_eq, oWA]
lemma oWW_eq : IP (mulW (tw s) P (b0 s i P)) (mulW (tw s) P (b0 s j P)) = oWW s i j := by
  have h (t u) := add_nonneg (gx_nn (tw s) t) (gx_nn (tw s) u)
  --> h : ∀ (t u : ℕ), 0 ≤ gx (tw s) t + gx (tw s) u
  simp only [IP_WW0, ga_mul, b0, int_bd _ _ _ _ _ _ _ _ (h _ _), ocz_eq _ _ _ _ _ (h _ _), oWW]
def avR (C a : ℕ) (P : Space) : RV := ⟨av C a P, rapid_av C a P⟩
lemma oav_eq : IP (avR (tC s) a P) (Ab (tk s) s i P) = oav s a i := by
  rw [Ab, lc_right]
  --> ⊢ ∑ i_1 ∈ range 4, acf (tk s) i_1 * (IP (avR (tC s) a P)) (inc (bd s i P fun x => 2 * dk i_1 x)) = oav s a i
  refine sum_congr rfl fun d _ => congrArg _ ?_
  --> d : ℕ;  x✝ : d ∈ range 4
  --> ⊢ (IP (avR (tC s) a P)) (inc (bd s i P fun x => 2 * dk d x)) = ∑ j ∈ range (avn (tC s)), avc (tC s) (2 * ↑a - 1) j * ∏ k ∈ range 3, jone (be s i) 0 (bl s i k) (2 * dk d k) (avx (tC s) j) 0 0 0 0 0
  show ∫ x, av (tC s) a P x * pg (be s i) P (bl s i) (fun x => 2 * dk d x) x = _
  --> ⊢ ∫ (x : Space), av (tC s) a P x * pg (be s i) P (bl s i) (fun x => 2 * dk d x) x = …
  simp only [av, gsum, sum_mul, mul_assoc]
  --> ⊢ ∫ (x : Space), ∑ x_1 ∈ range (avn (tC s)), avc (tC s) (2 * ↑a - 1) x_1 * (ga (avx (tC s) x_1) P x * …) = …
  have := trial_pg (be_pos s i) P (bl s i) (fun x => 2 * dk d x)
  --> this : Trial (pg (be s i) P (bl s i) fun x => 2 * dk d x)
  rw [integral_finset_sum _ fun j _ => by have := rapid_ga (avx_pos (tC s) j) P; /-> j : ℕ;  x✝ : j ∈ range (avn (tC s));  this : Rapid (ga (avx (tC s) j) P)  ⊢ Integrable (fun x => avc (tC s) (2 * ↑a - 1) j * (ga (avx (tC s) j) P x * …)) volume -/ fun_prop]
  --> ⊢ ∑ i_1 ∈ range (avn (tC s)), ∫ (a_1 : Space), avc (tC s) (2 * ↑a - 1) i_1 * (ga (avx (tC s) i_1) P a_1 * pg (be s i) P (bl s i) (fun x => 2 * dk d x) a_1) = …
  refine sum_congr rfl fun j _ => ?_
  --> j : ℕ;  x✝ : j ∈ range (avn (tC s))
  --> ⊢ ∫ (a_1 : Space), avc (tC s) (2 * ↑a - 1) j * (ga (avx (tC s) j) P a_1 * …) = …
  rw [integral_const_mul]; refine congrArg _ ?_
  --> ⊢ ∫ (a : Space), ga (avx (tC s) j) P a * pg (be s i) P (bl s i) (fun x => 2 * dk d x) a = …
  refine Eq.trans ?_ ((int_pg (a := be s i) (b := avx (tC s) j) (c := 0) (by linarith [be_pos s i, avx_pos (tC s) j]) P P P (bl s i)
    (fun x => 2 * dk d x) (fun _ => 0) (fun _ => 0)).trans (prod_congr rfl fun k _ => jone_self ..))
  --> ⊢ … = ∫ (x : Space), ga 0 P x * (pg (be s i) P (bl s i) (fun x => 2 * dk d x) x * pg (avx (tC s) j) P (fun x => 0) (fun x => 0) x)
  congr 1; ext x; rw [mul_comm]; /-> x : Space  ⊢ … * ga (avx (tC s) j) P x = ga 0 P x * (pg (be s i) P (bl s i) (fun x => 2 * dk d x) x * …) -/ simp [ga_prod, Fin.prod_univ_three, pg, g1]
def tev : TV := lc (tEn s a) (tE s a) fun i => b0 s (tEi s a i) P
def tpv : TV := lc (tps s) (tpa s a) fun i => b0 s i P
def tpr : RV := lc (tps s) (tpa s a) fun i => Ab (tk s) s i P
lemma tpr_eq (v : TV) : IP (tpr s a P) (inc v) = AB (tk s) (tpv s a P) v := by simp only [tpr, tpv, lc_left, IP_Ab0]
lemma oEW_eq : WB (tw s) P (tev s i P) (tev s j P) = oEW s i j := by rw [tev, tev, lc_lc]; /-> ⊢ ∑ i_1 ∈ range (tEn s i), tE s i i_1 * ∑ j_1 ∈ range (tEn s j), tE s j j_1 * ((WB (tw s) P) (b0 s (tEi s i i_1) P)) (b0 s (tEi s j j_1) P) = oEW s i j -/ simp only [oW3, oEW, oWs]
lemma oEA_eq : AB (tk s) (tev s i P) (tev s j P) = oEA s i j := by rw [tev, tev, lc_lc]; /-> ⊢ ∑ i_1 ∈ range (tEn s i), tE s i i_1 * ∑ j_1 ∈ range (tEn s j), tE s j j_1 * ((AB (tk s)) (b0 s (tEi s i i_1) P)) (b0 s (tEi s j j_1) P) = oEA s i j -/ simp only [oA3, oEA, oAs]
end
structure TypOK (s : ℕ) (P : Space) : Prop where
  k : 0 < tk s
  ps : tps s ≤ tn s
  ix : ∀ a < tm s + tny s, ∀ i < tEn s a, tEi s a i < tn s
  hyp : ∀ v, (∀ i < tn s, AB (tk s) (b0 s i P) v = 0) → ∀ g, WB (tw s) P v v + 2 * WB (tw s) P g v ≤ tdl s * AB (tk s) v v +
    (WB (tw s) P g g - ∑ a ∈ range (tny s), WB (tw s) P (tev s (tm s + a) P) g * WB (tw s) P (tev s (tm s + a) P) g / tEd s a) / tpar s
  swap : OB (fun u => ip (av (tC s) 0 P) u * ip (av (tC s) 1 P) u - ip (tpr s 0 P) u * ip (tpr s 1 P) u) (tcost s)
theorem typ_ok (R : Rad.Facts) (F : Typ.Facts) {s : ℕ} (hs : s < tcount) (P : Space) : TypOK s P := by
  obtain ⟨f1, f2, f3, f4, f5, f6, f7, -⟩ := F
  --> f1 : ∀ s < tcount, 0 < tk s ∧ 0 < tpar s ∧ 0 < td0 s ∧ 0 < tk0 s ∧ 0 < tsp s ∧ tps s ≤ tn s ∧ (∀ a < tny s, 0 < tEd s a) ∧ (∀ a < tm s + tny s, ∀ i < tEn s a, tEi s a i < tn s) ∧ rnode (tj s + tL s) = 0 ∧ ∑ l ∈ range (tL s), (2 * l + 1) * rnode (tj s + l) = tm s
  --> f2 : ∀ s < tcount, ∀ l < tL s + 1, ricbad (tj s + l) l (td0 s) 3 (td0 s * tk s) 3 (tw s) = 0
  --> f3 : ∀ s < tcount, psd (tm s) fun a b => oEW s a b - td0 s * oEA s a b - if a = b then 1 + tpar s else 0
  --> f4 : ∀ s < tcount, psd (tny s) fun a b => (if a = b then tEd s a - tpar s else 0) - oEW s (tm s + a) (tm s + b)
  --> f5 : ∀ s < tcount, psd (tm s + tny s) fun a b => (if a = b then tk0 s else 0) - ∑ i ∈ range (tN s), tHa s a i * oAh s b i
  --> f6 : ∀ s < tcount, (1 + tpar s) * td0 s + (1 + tsp s) * tk0 s + (1 + 1 / tsp s) * ores s / tk s ≤ tdl s
  --> f7 : ∀ s < tcount, uroot (ope s 0) * uroot (avnorm (tC s) 1) + uroot (opn s 0) * uroot (ope s 1) ≤ tcost s
  obtain ⟨hk, ht, hd, hk0, hsp, hps, hEd, hix, hn, hm⟩ := f1 s hs
  --> hk : 0 < tk s;  ht : 0 < tpar s;  hd : 0 < td0 s;  hk0 : 0 < tk0 s;  hsp : 0 < tsp s
  --> hps : tps s ≤ tn s;  hEd : ∀ a < tny s, 0 < tEd s a
  --> hix : ∀ a < tm s + tny s, ∀ i < tEn s a, tEi s a i < tn s;  hn : rnode (tj s + tL s) = 0
  --> hm : ∑ l ∈ range (tL s), (2 * l + 1) * rnode (tj s + l) = tm s
  refine ⟨hk, hps, hix, fun v hv g => ?_, ?_⟩; swap
  --> ⊢ OB (fun u => ip (av (tC s) 0 P) u * ip (av (tC s) 1 P) u - ip (↑(tpr s 0 P)) u * ip (↑(tpr s 1 P)) u) (tcost s)
  · refine (OB.swap (avR (tC s) 0 P) (avR (tC s) 1 P) (tpr s 0 P) (tpr s 1 P)).mono (fun _ _ => le_rfl) (le_of_eq_of_le ?_ (f7 s hs))
    --> ⊢ uroot ((IP (avR (tC s) 0 P - tpr s 0 P)) (avR (tC s) 0 P - tpr s 0 P)) * uroot ((IP (avR (tC s) 1 P)) (avR (tC s) 1 P)) + uroot ((IP (tpr s 0 P)) (tpr s 0 P)) * uroot ((IP (avR (tC s) 1 P - tpr s 1 P)) (avR (tC s) 1 P - tpr s 1 P)) = uroot (ope s 0) * uroot (avnorm (tC s) 1) + uroot (opn s 0) * uroot (ope s 1)
    have a1 (a) : IP (tpr s a P) (tpr s a P) = opn s a := by rw [tpr, lc_lc]; /-> ⊢ ∑ i ∈ range (tps s), tpa s a i * ∑ j ∈ range (tps s), tpa s a j * (IP (Ab (tk s) s i P)) (Ab (tk s) s j P) = opn s a -/ simp only [oAA_eq, opn]
    have a2 (a) : IP (avR (tC s) a P) (avR (tC s) a P) = avnorm (tC s) a := ip_av ..
    simp only [IP_sub, a1, a2]; /-> ⊢ uroot (avnorm (tC s) 0 - 2 * (IP (avR (tC s) 0 P)) (tpr s 0 P) + opn s 0) * uroot (avnorm (tC s) 1) + uroot (opn s 0) * uroot (avnorm (tC s) 1 - 2 * (IP (avR (tC s) 1 P)) (tpr s 1 P) + opn s 1) = … -/ simp only [tpr, lc_right, oav_eq, ope]
  --> v : ↥TV;  hv : ∀ i < tn s, ((AB (tk s)) (b0 s i P)) v = 0;  g : ↥TV
  --> ⊢ ((WB (tw s) P) v) v + 2 * ((WB (tw s) P) g) v ≤ tdl s * ((AB (tk s)) v) v + (((WB (tw s) P) g) g - ∑ a ∈ range (tny s), ((WB (tw s) P) (tev s (tm s + a) P)) g * ((WB (tw s) P) (tev s (tm s + a) P)) g / tEd s a) / tpar s
  refine atom_abs (pos_W _ _) ht (y := fun a => tev s (tm s + a) P) hEd ?_ (by simpa only [oEW_eq] using f4 s hs) g
  --> ⊢ (1 + tpar s) * ((WB (tw s) P) v) v + ∑ a ∈ range (tny s), … v ^ 2 ≤ tdl s * ((AB (tk s)) v) v
  have Q (f g : TV) : RQ (td0 s) 3 (td0 s * tk s) 3 (tw s) P f g = td0 s * AB (tk s) f g - WB (tw s) P f g := by
    show _ = td0 s * Af (tk s) f g - Wf (GV (tw s) P) f g
    --> ⊢ RQ (td0 s) 3 (td0 s * tk s) 3 (tw s) P ↑f ↑g = td0 s * Af (tk s) ↑f ↑g - Wf (GV (tw s) P) ↑f ↑g
    rw [RQ, Tf3 R, Wf3 R, Af]; /-> ⊢ td0 s * Tf (fun x => 1) ↑f ↑g + 0 + td0 s * tk s * ip ↑f ↑g + 0 - Wf (GV (tw s) P) ↑f ↑g = td0 s * (Tf (fun x => 1) ↑f ↑g + tk s * ip ↑f ↑g) - Wf (GV (tw s) P) ↑f ↑g -/ ring
  have c1 := (isForm_RQ ..).finite_rank_le (hm ▸ rad_index R hd.le (f2 s hs) hn P) (u := fun a => (tev s a P).1) (d := fun _ => 1 + tpar s)
    (fun a _ => (tev s a P).2) (fun _ _ => by positivity) (by simpa only [Q, oEW_eq, oEA_eq, neg_sub] using f3 s hs) v v.2
  --> c1 : 0 ≤ RQ (td0 s) 3 (td0 s * tk s) 3 (tw s) P ↑v ↑v + ∑ i ∈ range (tm s), RQ (td0 s) 3 (td0 s * tk s) 3 (tw s) P ↑(tev s i P) ↑v ^ 2 / (1 + tpar s)
  have c2 : (1 + tpar s) * WB (tw s) P v v ≤ (1 + tpar s) * td0 s * AB (tk s) v v + ∑ a ∈ range (tm s), WB (tw s) P (tev s a P) v ^ 2 := by
    simp only [Q, ← sum_div] at c1
    --> c1 : 0 ≤ td0 s * ((AB (tk s)) v) v - ((WB (tw s) P) v) v + (∑ i ∈ range (tm s), (td0 s * ((AB (tk s)) (tev s i P)) v - ((WB (tw s) P) (tev s i P)) v) ^ 2) / (1 + tpar s)
    rw [sum_congr rfl (g := fun a => WB (tw s) P (tev s a P) v ^ 2) fun a ha => by
      --> a : ℕ;  ha : a ∈ range (tm s)
      --> ⊢ (td0 s * ((AB (tk s)) (tev s a P)) v - ((WB (tw s) P) (tev s a P)) v) ^ 2 = ((WB (tw s) P) (tev s a P)) v ^ 2
      have : AB (tk s) (tev s a P) v = 0 := by
        rw [tev, lc_left]; /-> ⊢ ∑ i ∈ range (tEn s a), tE s a i * ((AB (tk s)) (b0 s (tEi s a i) P)) v = 0 -/ exact sum_eq_zero fun i hi => by rw [hv _ (hix a (by have := mem_range.1 ha; omega) i (mem_range.1 hi)), mul_zero]
      rw [this]; ring] at c1
    --> c1 : 0 ≤ … + (∑ a ∈ range (tm s), ((WB (tw s) P) (tev s a P)) v ^ 2) / (1 + tpar s)
    have := mul_nonneg (show 0 ≤ 1 + tpar s by positivity) c1
    --> this : 0 ≤ (1 + tpar s) * (td0 s * ((AB (tk s)) v) v - ((WB (tw s) P) v) v + (∑ a ∈ range (tm s), ((WB (tw s) P) (tev s a P)) v ^ 2) / (1 + tpar s))
    rw [mul_add, mul_div_cancel₀ _ (by positivity)] at this; /-> this : 0 ≤ (1 + tpar s) * (td0 s * ((AB (tk s)) v) v - ((WB (tw s) P) v) v) + ∑ a ∈ range (tm s), ((WB (tw s) P) (tev s a P)) v ^ 2 -/ linarith
  obtain ⟨h, hh⟩ : ∃ h : ℕ → TV, ∀ a, h a = lc (tN s) (tHa s a) fun i => b0 s i P := ⟨_, fun _ => rfl⟩
  obtain ⟨r, hr⟩ : ∃ r : ℕ → RV, ∀ a, r a = mulW (tw s) P (tev s a P) - lc (tN s) (tH s a) fun i => Ab (tk s) s i P := ⟨_, fun _ => rfl⟩
  have c3 := (pos_A hk).bessel (b := h) (n := tm s + tny s) hk0 (fun x => (quad_nonneg (f5 s hs) x).trans_eq (quad_congr (fun a _ b _ => by
    --> x : ℕ → ℝ;  a : ℕ;  x✝¹ : a < tm s + tny s;  b : ℕ;  x✝ : b < tm s + tny s
    --> ⊢ (if a = b then tk0 s else 0) - ∑ i ∈ range (tN s), tHa s a i * oAh s b i = (if a = b then tk0 s else 0) - ((AB (tk s)) (h a)) (h b)
    rw [hh, hh, lc_lc]; refine congrArg _ (sum_congr rfl fun i hi => congrArg _ (sum_congr rfl fun j hj => ?_))
    --> i : ℕ;  hi : i ∈ range (tN s);  j : ℕ;  hj : j ∈ range (tN s)
    --> ⊢ tHa s b j * oAt s i j = tHa s b j * ((AB (tk s)) (b0 s i P)) (b0 s j P)
    rw [oAt, if_pos ⟨mem_range.1 hi, mem_range.1 hj⟩, oA3]) x)) v
  --> c3 : ∑ i ∈ range (tm s + tny s), ((AB (tk s)) (h i)) v ^ 2 ≤ tk0 s * ((AB (tk s)) v) v
  have c4 : ∑ a ∈ range (tm s + tny s), IP (r a) (r a) = ores s := by
    refine sum_congr rfl fun a _ => ?_
    --> a : ℕ;  x✝ : a ∈ range (tm s + tny s)
    --> ⊢ (IP (r a)) (r a) = ∑ i ∈ range (tEn s a), tE s a i * ∑ j ∈ range (tEn s a), tE s a j * (fun i j => oWW s i j) (tEi s a i) (tEi s a j) - 2 * ∑ i ∈ range (tEn s a), tE s a i * ∑ j ∈ range (tN s), tH s a j * (fun i j => oWA s i j) (tEi s a i) j + ∑ i ∈ range (tN s), tH s a i * ∑ j ∈ range (tN s), tH s a j * (fun i j => oAA s i j) i j
    rw [hr, IP_sub, tev, lc_map (mulW _ _), lc_lc, lc_lc, lc_lc]; /-> ⊢ ∑ i ∈ range (tEn s a), tE s a i * ∑ j ∈ range (tEn s a), tE s a j * (IP ((mulW (tw s) P) (b0 s (tEi s a i) P))) ((mulW (tw s) P) (b0 s (tEi s a j) P)) - 2 * ∑ i ∈ range (tEn s a), tE s a i * ∑ j ∈ range (tN s), tH s a j * (IP ((mulW (tw s) P) (b0 s (tEi s a i) P))) (Ab (tk s) s j P) + ∑ i ∈ range (tN s), tH s a i * ∑ j ∈ range (tN s), tH s a j * (IP (Ab (tk s) s i P)) (Ab (tk s) s j P) = … -/ simp only [oAA_eq, oWA_eq, oWW_eq]
  have c5 (a) : WB (tw s) P (tev s a P) v ^ 2 ≤ (1 + tsp s) * AB (tk s) (h a) v ^ 2 + (1 + 1 / tsp s) * (AB (tk s) v v / tk s) * IP (r a) (r a) := by
    have e : WB (tw s) P (tev s a P) v = AB (tk s) (h a) v + IP (r a) (inc v) := by
      rw [hr, map_sub, LinearMap.sub_apply, IP_mulW, hh, lc_left, lc_left]
      --> ⊢ ((WB (tw s) P) (tev s a P)) v = ∑ i ∈ range (tN s), tHa s a i * ((AB (tk s)) (b0 s i P)) v + (((WB (tw s) P) (tev s a P)) v - ∑ i ∈ range (tN s), tH s a i * (IP (Ab (tk s) s i P)) (inc v))
      rw [sum_congr rfl (g := fun i => tH s a i * IP (Ab (tk s) s i P) (inc v)) fun i _ => by
        --> i : ℕ;  x✝ : i ∈ range (tN s)
        --> ⊢ tHa s a i * ((AB (tk s)) (b0 s i P)) v = tH s a i * (IP (Ab (tk s) s i P)) (inc v)
        rw [IP_Ab0, tH]; split_ifs with k; simp [hv i k]; /-> k : ¬i < tn s  ⊢ tHa s a i * ((AB (tk s)) (b0 s i P)) v = tHa s a i * ((AB (tk s)) (b0 s i P)) v -/ rfl]
      --> ⊢ ((WB (tw s) P) (tev s a P)) v = … + (((WB (tw s) P) (tev s a P)) v - ∑ i ∈ range (tN s), tH s a i * (IP (Ab (tk s) s i P)) (inc v))
      ring
    have k1 := (pos_IP.cs (r a) (inc v)).trans (mul_le_mul_of_nonneg_left ((le_div_iff₀' hk).2 (IP_le_A (tk s) v)) (pos_IP.nn _))
    --> k1 : (IP (r a)) (inc v) ^ 2 ≤ (IP (r a)) (r a) * (((AB (tk s)) v) v / tk s)
    have k2 (x y : ℝ) : (x + y) ^ 2 ≤ (1 + tsp s) * x ^ 2 + (1 + 1 / tsp s) * y ^ 2 := by
      rw [← sub_nonneg]; refine (div_nonneg (sq_nonneg (tsp s * x - y)) hsp.le).trans_eq ?_; field_simp; /-> ⊢ (tsp s * x - y) ^ 2 = tsp s * x ^ 2 * (1 + tsp s) + y ^ 2 * (tsp s + 1) - tsp s * (x + y) ^ 2 -/ ring
    rw [e]; /-> ⊢ (((AB (tk s)) (h a)) v + (IP (r a)) (inc v)) ^ 2 ≤ … -/ linarith [k2 (AB (tk s) (h a) v) (IP (r a) (inc v)), mul_le_mul_of_nonneg_left k1 (show 0 ≤ 1 + 1 / tsp s by positivity)]
  have c6 := sum_le_sum (s := range (tm s + tny s)) fun a _ => c5 a
  --> c6 : ∑ i ∈ range (tm s + tny s), ((WB (tw s) P) (tev s i P)) v ^ 2 ≤ ∑ i ∈ range (tm s + tny s), ((1 + tsp s) * ((AB (tk s)) (h i)) v ^ 2 + (1 + 1 / tsp s) * (((AB (tk s)) v) v / tk s) * (IP (r i)) (r i))
  rw [sum_add_distrib, ← mul_sum, ← mul_sum, c4, sum_range_add] at c6
  --> c6 : ∑ x ∈ range (tm s), ((WB (tw s) P) (tev s x P)) v ^ 2 + ∑ x ∈ range (tny s), ((WB (tw s) P) (tev s (tm s + x) P)) v ^ 2 ≤ (1 + tsp s) * ∑ i ∈ range (tm s + tny s), ((AB (tk s)) (h i)) v ^ 2 + … * ores s
  have c7 := mul_le_mul_of_nonneg_right (f6 s hs) ((pos_A hk).nn v)
  --> c7 : ((1 + tpar s) * td0 s + (1 + tsp s) * tk0 s + (1 + 1 / tsp s) * ores s / tk s) * ((AB (tk s)) v) v ≤ tdl s * ((AB (tk s)) v) v
  have c8 := mul_le_mul_of_nonneg_left c3 (show 0 ≤ 1 + tsp s by positivity)
  --> c8 : (1 + tsp s) * ∑ i ∈ range (tm s + tny s), ((AB (tk s)) (h i)) v ^ 2 ≤ (1 + tsp s) * (tk0 s * ((AB (tk s)) v) v)
  linear_combination c2 + c6 + c7 + c8
end LB
end
end

-- Module JobA
section
noncomputable section
namespace LB
open QM MeasureTheory Finset Real Numerics
set_option maxHeartbeats 300000
def LamB (s : ℕ) (P : Space) : BF TV := (tpar s)⁻¹ • (WB (tw s) P - ∑ a ∈ range (tny s),
  (tEd s a)⁻¹ • (WB (tw s) P (tev s (tm s + a) P)).smulRight (WB (tw s) P (tev s (tm s + a) P)))
lemma LamB_eq (s : ℕ) (P : Space) (f g : TV) : LamB s P f g =
    (WB (tw s) P f g - ∑ a ∈ range (tny s), WB (tw s) P (tev s (tm s + a) P) f * WB (tw s) P (tev s (tm s + a) P) g / tEd s a) / tpar s := by
  simp only [LamB, LinearMap.smul_apply, LinearMap.sub_apply, LinearMap.sum_apply, LinearMap.smulRight_apply, smul_eq_mul, div_eq_inv_mul]
theorem job_abs {k tt : ℝ} (htt : 0 < tt) (τ : ℕ → ℕ) (P : ℕ → Space) (th : ℕ) (hT : ∀ C < 3, TypOK (τ C) (P C)) (hk : ∀ C < 3, tk (τ C) = k)
    (hdl : ∑ C ∈ range 3, tdl (τ C) + (1 + tt) * gv th 0 ≤ 1) (n : ℕ) (b : ℕ → TV)
    (hb : ∀ C < 3, ∀ i < tn (τ C), ∃ j < n, b j = b0 (τ C) i (P C)) (r : ℕ) (f : ℕ → RV) (Z : ℕ → TV →ₗ[ℝ] TV)
    (hf : ∀ g v, (∀ i < n, AB k (b i) v = 0) → ∑ a ∈ range r, IP (f a) (inc g) * IP (f a) (inc v) = ∑ C ∈ range 3, WB (tw (τ C)) (P C) (Z C g) v)
    (hM : ∀ M : ℕ → ℕ → ℝ, (∀ i l, M i l = M l i) → (∀ i l, M i l = AB k (b i) (b l) - (1 + 1 / tt) * TB th (P 2) (b i) (b l) +
      ∑ a ∈ range r, IP (f a) (inc (b i)) * IP (f a) (inc (b l)) + ∑ C ∈ range 3,
      (0.5 * (AB k (tpv (τ C) 0 (P C)) (b i) * AB k (tpv (τ C) 1 (P C)) (b l) + AB k (tpv (τ C) 1 (P C)) (b i) * AB k (tpv (τ C) 0 (P C)) (b l)) -
        WB (tw (τ C)) (P C) (b i) (b l) - LamB (τ C) (P C) (b i - Z C (b i)) (b l - Z C (b l)))) → psd n M) :
    OB (fun u => Af k u u - Tf (GV th (P 2)) u u - ∑ C ∈ range 3, atm (tw (τ C)) (tC (τ C)) (P C) u)
      (∑ a ∈ range r, IP (f a) (f a) + ∑ C ∈ range 3, tcost (τ C)) := by
  have k0 : 0 < k := hk 0 (by norm_num) ▸ (hT 0 (by norm_num)).k
  obtain ⟨Φ, hΦ⟩ : ∃ Φ : BF TV, ∀ x y, Φ x y = AB k x y - (1 + 1 / tt) * TB th (P 2) x y +
      ∑ a ∈ range r, IP (f a) (inc x) * IP (f a) (inc y) + ∑ C ∈ range 3,
      (0.5 * (AB k (tpv (τ C) 0 (P C)) x * AB k (tpv (τ C) 1 (P C)) y + AB k (tpv (τ C) 1 (P C)) x * AB k (tpv (τ C) 0 (P C)) y) -
        WB (tw (τ C)) (P C) x y - LamB (τ C) (P C) (x - Z C x) (y - Z C y)) := by
    have G {V : Type} [AddCommGroup V] [Module ℝ V] (A T : BF V) (s p q : ℕ → V →ₗ[ℝ] ℝ) (W L : ℕ → BF V) (Z : ℕ → V →ₗ[ℝ] V) :
        ∃ Φ : BF V, ∀ x y, Φ x y = A x y - (1 + 1 / tt) * T x y + ∑ a ∈ range r, s a x * s a y +
          ∑ C ∈ range 3, (0.5 * (p C x * q C y + q C x * p C y) - W C x y - L C (x - Z C x) (y - Z C y)) :=
      ⟨A - (1 + 1 / tt) • T + ∑ a ∈ range r, (s a).smulRight (s a) + ∑ C ∈ range 3, ((0.5 : ℝ) • ((p C).smulRight (q C) + (q C).smulRight (p C)) - W C -
        (L C).compl₁₂ (LinearMap.id - Z C) (LinearMap.id - Z C)), fun x y => by
        --> hf : ∀ (g v : ↥TV), (∀ i < n, ((AB k) (b i)) v = 0) → … = ∑ C ∈ range 3, ((WB (tw (τ C)) (P C)) ((Z✝ C) g)) v
        --> hM : ∀ (M : ℕ → ℕ → ℝ), (∀ (i l : ℕ), M i l = M l i) → (∀ (i l : ℕ), M i l = … + ∑ C ∈ range 3, (… - ((LamB (τ C) (P C)) (b i - (Z✝ C) (b i))) (b l - (Z✝ C) (b l)))) → psd n M
        --> V : Type;  A T : BF V;  s p q : ℕ → V →ₗ[ℝ] ℝ;  W L : ℕ → BF V;  Z : ℕ → V →ₗ[ℝ] V;  x y : V
        --> ⊢ ((A - (1 + 1 / tt) • T + ∑ a ∈ range r, (s a).smulRight (s a) + ∑ C ∈ range 3, (0.5 • ((p C).smulRight (q C) + (q C).smulRight (p C)) - W C - LinearMap.compl₁₂ (L C) (LinearMap.id - Z C) (LinearMap.id - Z C))) x) y = (A x) y - (1 + 1 / tt) * (T x) y + ∑ a ∈ range r, (s a) x * (s a) y + ∑ C ∈ range 3, (0.5 * ((p C) x * (q C) y + (q C) x * (p C) y) - ((W C) x) y - ((L C) (x - (Z C) x)) (y - (Z C) y))
        simp only [LinearMap.smul_apply, LinearMap.sub_apply, LinearMap.add_apply, LinearMap.sum_apply, LinearMap.smulRight_apply, smul_eq_mul, LinearMap.compl₁₂_apply, LinearMap.id_apply]⟩
    exact G (AB k) (TB th (P 2)) (fun a => IP (f a) ∘ₗ inc) (fun C => AB k (tpv (τ C) 0 (P C))) (fun C => AB k (tpv (τ C) 1 (P C)))
      (fun C => WB (tw (τ C)) (P C)) (fun C => LamB (τ C) (P C)) Z
  have ps := hM (fun i l => Φ (b i) (b l)) (fun i l => by
    --> i l : ℕ  ⊢ (Φ (b i)) (b l) = (Φ (b l)) (b i)
    refine (hΦ ..).trans (Eq.trans ?_ (hΦ ..).symm)
    refine congrArg₂ _ (congrArg₂ _ (congrArg₂ _ ((pos_A k0).sy ..) (congrArg _ ((pos_T _ _).sy ..))) (sum_congr rfl fun _ _ => mul_comm ..)) (sum_congr rfl fun C _ => ?_)
    --> C : ℕ;  x✝ : C ∈ range 3  ⊢ (long)
    have hL (x y : TV) : LamB (τ C) (P C) x y = LamB (τ C) (P C) y x := by
      rw [LamB_eq, LamB_eq, (pos_W (tw (τ C)) (P C)).sy x y]
      --> ⊢ (((WB (tw (τ C)) (P C)) y) x - ∑ a ∈ range (tny (τ C)), ((WB (tw (τ C)) (P C)) (tev (τ C) (tm (τ C) + a) (P C))) x * ((WB (tw (τ C)) (P C)) (tev (τ C) (tm (τ C) + a) (P C))) y / tEd (τ C) a) / tpar (τ C) = (((WB (tw (τ C)) (P C)) y) x - ∑ a ∈ range (tny (τ C)), ((WB (tw (τ C)) (P C)) (tev (τ C) (tm (τ C) + a) (P C))) y * ((WB (tw (τ C)) (P C)) (tev (τ C) (tm (τ C) + a) (P C))) x / tEd (τ C) a) / tpar (τ C)
      exact congrArg (fun t => (_ - t) / _) (sum_congr rfl fun _ _ => congrArg (· / _) (mul_comm ..))
    exact congrArg₂ _ (congrArg₂ _ ((fun a b c d : ℝ => (by ring : 0.5 * (a * b + c * d) = 0.5 * (d * c + b * a))) _ _ _ _) ((pos_W _ _).sy ..)) (hL ..)) fun _ _ => hΦ ..
  --> ps : psd n fun i l => (Φ (b i)) (b l)
  refine ((OB.sum (range r) fun a _ => OB.sq (f a).2).add (OB.sum (range 3) fun C hC => (hT C (mem_range.1 hC)).swap)).mono (fun u hu => ?_) le_rfl
  --> u : Space → ℝ;  hu : Trial u
  --> ⊢ ∑ i ∈ range r, -ip (↑(f i)) u ^ 2 + ∑ i ∈ range 3, (ip (av (tC (τ i)) 0 (P i)) u * ip (av (tC (τ i)) 1 (P i)) u - ip (↑(tpr (τ i) 0 (P i))) u * ip (↑(tpr (τ i) 1 (P i))) u) ≤ …
  obtain ⟨c, v, e, hv⟩ := (pos_A k0).proj b n ⟨u, hu⟩
  --> c : ℕ → ℝ;  v : ↥TV;  e : ⟨u, hu⟩ = lc n c b + v;  hv : ∀ i < n, ((AB k) (b i)) v = 0
  have p1 := quad_nonneg ps c
  --> p1 : 0 ≤ quad n (fun i l => (Φ (b i)) (b l)) c
  rw [← lc_quad, hΦ] at p1
  have gv0 : AB k (lc n c b) v = 0 := by rw [lc_left]; /-> ⊢ ∑ i ∈ range n, c i * ((AB k) (b i)) v = 0 -/ exact sum_eq_zero fun i hi => by rw [hv i (mem_range.1 hi), mul_zero]
  generalize lc n c b = g at *
  --> g : ↥TV;  e : ⟨u, hu⟩ = g + v
  --> p1 : 0 ≤ ((AB k) g) g - (1 + 1 / tt) * ((TB th (P 2)) g) g + ∑ a ∈ range r, (IP (f a)) (inc g) * (IP (f a)) (inc g) + ∑ C ∈ range 3, (0.5 * (((AB k) (tpv (τ C) 0 (P C))) g * ((AB k) (tpv (τ C) 1 (P C))) g + ((AB k) (tpv (τ C) 1 (P C))) g * ((AB k) (tpv (τ C) 0 (P C))) g) - ((WB (tw (τ C)) (P C)) g) g - ((LamB (τ C) (P C)) (g - (Z C) g)) (g - (Z C) g))
  --> gv0 : ((AB k) g) v = 0
  have o (C) (hC : C < 3) (i) (hi : i < tn (τ C)) : AB k (b0 (τ C) i (P C)) v = 0 := by
    obtain ⟨j, hj, e⟩ := hb C hC i hi; /-> j : ℕ;  hj : j < n;  e : b j = b0 (τ C) i (P C) -/ exact e ▸ hv j hj
  have p2 := solver_abs (pos_A k0) (pos_T th (P 2)) (W := fun C => WB (tw (τ C)) (P C)) (Λ := fun C => LamB (τ C) (P C)) (fun _ => pos_W ..) htt hdl g v gv0
    (T_le_A k0 ..) (fun C hC g => by have := (hT C hC).hyp v; rw [hk C hC] at this; rw [LamB_eq]; exact this (o C hC) g) fun C => Z C g
  --> p2 : ((AB k) g) g - (1 + 1 / tt) * ((TB th (P 2)) g) g - ∑ C ∈ range 3, (((WB (tw (τ C)) (P C)) g) g + ((LamB (τ C) (P C)) (g - (Z C) g)) (g - (Z C) g)) ≤ ((AB k) (g + v)) (g + v) - ((TB th (P 2)) (g + v)) (g + v) - ∑ C ∈ range 3, ((WB (tw (τ C)) (P C)) (g + v)) (g + v) + 2 * ∑ C ∈ range 3, ((WB (tw (τ C)) (P C)) ((Z C) g)) v
  rw [← e, ← hf g v hv] at p2
  --> p2 : … ≤ ((AB k) ⟨u, hu⟩) ⟨u, hu⟩ - ((TB th (P 2)) ⟨u, hu⟩) ⟨u, hu⟩ - ∑ C ∈ range 3, ((WB (tw (τ C)) (P C)) ⟨u, hu⟩) ⟨u, hu⟩ + 2 * ∑ a ∈ range r, (IP (f a)) (inc g) * (IP (f a)) (inc v)
  have p3 : ∑ a ∈ range r, (IP (f a) (inc g) * IP (f a) (inc g) + 2 * (IP (f a) (inc g) * IP (f a) (inc v))) ≤ ∑ a ∈ range r, ip (f a) u ^ 2 :=
    sum_le_sum fun a _ => by
      --> a : ℕ;  x✝ : a ∈ range r
      --> ⊢ (IP (f a)) (inc g) * (IP (f a)) (inc g) + 2 * ((IP (f a)) (inc g) * (IP (f a)) (inc v)) ≤ ip (↑(f a)) u ^ 2
      rw [show ip (f a) u = IP (f a) (inc ⟨u, hu⟩) from rfl, e, map_add, map_add]; /-> ⊢ … ≤ ((IP (f a)) (inc g) + (IP (f a)) (inc v)) ^ 2 -/ linarith [sq_nonneg (IP (f a) (inc v))]
  have p4 (C) (hC : C < 3) (a) : ip (tpr (τ C) a (P C)) u = AB k (tpv (τ C) a (P C)) g := by
    rw [show ip (tpr (τ C) a (P C)) u = IP (tpr (τ C) a (P C)) (inc ⟨u, hu⟩) from rfl, tpr_eq, hk C hC, e, map_add, add_eq_left, tpv, lc_left]
    --> ⊢ ∑ i ∈ range (tps (τ C)), tpa (τ C) a i * ((AB k) (b0 (τ C) i (P C))) v = 0
    exact sum_eq_zero fun i hi => by rw [o C hC i ((mem_range.1 hi).trans_le (hT C hC).ps), mul_zero]
  rw [sum_add_distrib, ← mul_sum] at p3
  --> p3 : ∑ x ∈ range r, (IP (f x)) (inc g) * (IP (f x)) (inc g) + 2 * ∑ i ∈ range r, (IP (f i)) (inc g) * (IP (f i)) (inc v) ≤ ∑ a ∈ range r, ip (↑(f a)) u ^ 2
  change _ ≤ Af k u u - Tf (GV th (P 2)) u u - ∑ C ∈ range 3, Wf (GV (tw (τ C)) (P C)) u u + _ at p2
  --> p2 : … ≤ Af k u u - Tf (GV th (P 2)) u u - ∑ C ∈ range 3, Wf (GV (tw (τ C)) (P C)) u u + …
  simp only [sum_range_succ, sum_range_zero, sum_neg_distrib, atm, p4 0 (by norm_num), p4 1 (by norm_num), p4 2 (by norm_num)] at p1 p2 ⊢
  --> p2 : … - (0 + (((WB (tw (τ 0)) (P 0)) g) g + ((LamB (τ 0) (P 0)) (g - (Z 0) g)) (g - (Z 0) g)) + (((WB (tw (τ 1)) (P 1)) g) g + ((LamB (τ 1) (P 1)) (g - (Z 1) g)) (g - (Z 1) g)) + (((WB (tw (τ 2)) (P 2)) g) g + ((LamB (τ 2) (P 2)) (g - (Z 2) g)) (g - (Z 2) g))) ≤ Af k u u - Tf (GV th (P 2)) u u - (0 + Wf (GV (tw (τ 0)) (P 0)) u u + Wf (GV (tw (τ 1)) (P 1)) u u + Wf (GV (tw (τ 2)) (P 2)) u u) + …
  --> ⊢ (long)
  linear_combination p1 + p2 + p3
end LB
end
end

-- Module Chol
section
noncomputable section
namespace LB
open QM MeasureTheory Finset Real Numerics
def CholI (n e : ℕ) (S : ℕ → ℕ → ℝ) : Prop :=
  e = 0 ∧ ∀ M : ℕ → ℕ → ℝ, (∀ i j, M i j = M j i) → (∀ i j, M i j = S i j) → psd n M
lemma chol_step (n e : ℕ) (S : ℕ → ℕ → ℝ) (n' : ℕ) (q : ℝ) (r : ℕ → ℝ) (S' : ℕ → ℕ → ℝ) (e' : ℕ) (h1 : n' = n - 1)
    (h2 : q = if 0 < n then √(S n' n') else 1) (h3 : r = fun l => S n' l / q) (h4 : S' = fun i l => S i l - r i * r l)
    (h5 : e' = if 0 < q then e else 1) (h : CholI n' e' S') : CholI n e S := by
  have hq : 0 < q := by by_contra k; have := h.1; /-> k : ¬0 < q;  this : e' = 0  ⊢ False -/ simp [h5, k] at this
  refine ⟨by simpa [h5, hq] using h.1, fun M sy hM x => ?_⟩
  --> M : ℕ → ℕ → ℝ;  sy : ∀ (i j : ℕ), M i j = M j i;  hM : ∀ (i j : ℕ), M i j = S i j;  x : ℕ → ℝ
  obtain rfl : M = S := by ext; /-> ⊢ M x✝¹ x✝ = S x✝¹ x✝ -/ apply hM
  cases n with
  --> h1 : n' = 0 - 1;  h2 : q = if 0 < 0 then √(M n' n') else 1
  | zero => simp
  | succ n =>
  --> h1 : n' = n + 1 - 1;  h2 : q = if 0 < n + 1 then √(M n' n') else 1
  obtain rfl : n' = n := h1
  rw [if_pos n'.succ_pos] at h2
  --> h2 : q = √(M n' n')
  have k := h.2 S' (fun i j => by simp only [h4, sy i j, mul_comm]) (fun _ _ => rfl) x
  have a : M n' n' = q * q := by rw [h2] at hq ⊢; /-> hq : 0 < √(M n' n')  ⊢ M n' n' = √(M n' n') * √(M n' n') -/ exact (mul_self_sqrt (sqrt_pos.1 hq).le).symm
  have b (l) : M n' l = q * r l := by rw [h3]; /-> ⊢ M n' l = q * (fun l => M n' l / q) l -/ field_simp
  simp only [sum_range_succ, sum_add_distrib, a]
  have e1 : ∑ j ∈ range n', x n' * M n' j * x j = x n' * q * ∑ j ∈ range n', r j * x j := by
    rw [mul_sum]; /-> ⊢ ∑ j ∈ range n', x n' * M n' j * x j = ∑ i ∈ range n', x n' * q * (r i * x i) -/ exact sum_congr rfl fun j _ => by rw [b]; /-> j : ℕ;  x✝ : j ∈ range n'  ⊢ x n' * (q * r j) * x j = x n' * q * (r j * x j) -/ ring
  have e2 : ∑ j ∈ range n', x j * M j n' * x n' = x n' * q * ∑ j ∈ range n', r j * x j := by
    rw [mul_sum]; /-> ⊢ ∑ j ∈ range n', x j * M j n' * x n' = ∑ i ∈ range n', x n' * q * (r i * x i) -/ exact sum_congr rfl fun j _ => by rw [sy, b]; /-> j : ℕ;  x✝ : j ∈ range n'  ⊢ x j * (q * r j) * x n' = x n' * q * (r j * x j) -/ ring
  change 0 ≤ quad n' S' x at k
  rw [h4, quad_sub, quad_outer, quad] at k
  rw [e1, e2]; /-> ⊢ 0 ≤ … + x n' * q * ∑ j ∈ range n', r j * x j + (x n' * q * ∑ j ∈ range n', r j * x j + x n' * (q * q) * x n') -/ nlinarith [sq_nonneg (x n' * q + ∑ j ∈ range n', r j * x j)]
lemma chol_zero (n e : ℕ) (S : ℕ → ℕ → ℝ) (h : e + n = 0) : CholI n e S := ⟨by omega, fun M _ _ x => by simp [show n = 0 by omega]⟩
def cholU (n0 e0 : ℕ) (S0 : ℕ → ℕ → ℝ) : ℕ :=
  let n1 : ℕ := n0 - 1
  let q0 : ℝ := if 0 < n0 then √(S0 n1 n1) else 1
  let r0 (l : ℕ) : ℝ := S0 n1 l / q0
  let S1 (i l : ℕ) : ℝ := S0 i l - r0 i * r0 l
  let e1 : ℕ := if 0 < q0 then e0 else 1
  let n2 : ℕ := n1 - 1
  let q1 : ℝ := if 0 < n1 then √(S1 n2 n2) else 1
  let r1 (l : ℕ) : ℝ := S1 n2 l / q1
  let S2 (i l : ℕ) : ℝ := S1 i l - r1 i * r1 l
  let e2 : ℕ := if 0 < q1 then e1 else 1
  let n3 : ℕ := n2 - 1
  let q2 : ℝ := if 0 < n2 then √(S2 n3 n3) else 1
  let r2 (l : ℕ) : ℝ := S2 n3 l / q2
  let S3 (i l : ℕ) : ℝ := S2 i l - r2 i * r2 l
  let e3 : ℕ := if 0 < q2 then e2 else 1
  let n4 : ℕ := n3 - 1
  let q3 : ℝ := if 0 < n3 then √(S3 n4 n4) else 1
  let r3 (l : ℕ) : ℝ := S3 n4 l / q3
  … (1031 more lines like those above)
  let e210 : ℕ := if 0 < q209 then e209 else 1
  e210 + n210
theorem chol_ok (n0 e0 : ℕ) (S0 : ℕ → ℕ → ℝ) (h : cholU n0 e0 S0 = 0) : CholI n0 e0 S0 := by
  delta cholU at h
  extract_lets -merge n1 q0 r0 S1 e1 n2 q1 r1 S2 e2 n3 q2 r2 S3 e3 n4 q3 r3 S4 e4 n5 q4 r4 S5 e5 n6 q5 r5 S6 e6 n7 q6 r6 S7 e7 n8 q7 r7 S8 e8 n9 q8 r8 S9 e9 n10 q9 r9 S10 e10 n11 q10 r10 S11 e11 n12 q11 r11 S12 e12 n13 q12 r12 S13 e13 n14 q13 r13 S14 e14 n15 q14 r14 S15 e15 n16 q15 r15 S16 e16 n17 q16 r16 S17 e17 n18 q17 r17 S18 e18 n19 q18 r18 S19 e19 n20 q19 r19 S20 e20 n21 q20 r20 S21 e21 n22 q21 r21 S22 e22 n23 q22 r22 S23 e23 n24 q23 r23 S24 e24 n25 q24 r24 S25 e25 n26 q25 r25 S26 e26 n27 q26 r26 S27 e27 n28 q27 r27 S28 e28 n29 q28 r28 S29 e29 n30 q29 r29 S30 e30 n31 q30 r30 S31 e31 n32 q … (4133 more characters)
  exact chol_step n0 e0 S0 n1 q0 r0 S1 e1 rfl rfl rfl rfl rfl <|
    chol_step n1 e1 S1 n2 q1 r1 S2 e2 rfl rfl rfl rfl rfl <|
    chol_step n2 e2 S2 n3 q2 r2 S3 e3 rfl rfl rfl rfl rfl <|
    chol_step n3 e3 S3 n4 q3 r3 S4 e4 rfl rfl rfl rfl rfl <|
    chol_step n4 e4 S4 n5 q4 r4 S5 e5 rfl rfl rfl rfl rfl <|
    chol_step n5 e5 S5 n6 q5 r5 S6 e6 rfl rfl rfl rfl rfl <|
    chol_step n6 e6 S6 n7 q6 r6 S7 e7 rfl rfl rfl rfl rfl <|
    … (202 more lines like those above)
    chol_step n209 e209 S209 n210 q209 r209 S210 e210 rfl rfl rfl rfl rfl <|
    chol_zero n210 e210 S210 h
end LB
end
end

-- Module Job
def Job.Facts : Prop :=
  (∀ «j» : ℕ, «j» < (Numerics.«jcount») → (((Numerics.«jp» «j») < (Numerics.«pcount»)) ∧ (((Numerics.«pj» (Numerics.«jp» «j»)) ≤ «j») ∧ («j» < ((Numerics.«pj» (Numerics.«jp» «j»)) + (Numerics.«pjn» (Numerics.«jp» «j»))))))) ∧
  (∀ «p» : ℕ, «p» < (Numerics.«pcount») → (((0 : … (the rest restates the numerics in Lean)
section
noncomputable section
namespace LB
open QM MeasureTheory Finset Real Numerics
set_option maxHeartbeats 400000
def jP (j C : ℕ) : Space := !₂[jpos j C 0, jpos j C 1, jpos j C 2]
lemma jf_symm (c S u d v e : ℕ) {g : ℝ} (hg : 0 ≤ g) (X : ℝ) : jf c S u d v e g X = jf c S v e u d g X := by
  have := be_pos c (fi c u); have := be_pos c (fi c v)
  --> this✝ : 0 < be c (fi c u);  this : 0 < be c (fi c v)
  rw [jf, jf, ← (int_jone (by positivity) ..).2, ← (int_jone (by positivity) ..).2]
  --> ⊢ ∫ (y : ℝ), (fun y => rexp (-g * (y - X) ^ 2) * (g1 (be c (fi c u)) d (fl c u) (y - psc S (ba c (fi c u))) * g1 (be c (fi c v)) e (fl c v) (y - psc S (ba c (fi c v))))) y = ∫ (y : ℝ), (fun y => rexp (-g * (y - X) ^ 2) * (g1 (be c (fi c v)) e (fl c v) (y - psc S (ba c (fi c v))) * g1 (be c (fi c u)) d (fl c u) (y - psc S (ba c (fi c u))))) y
  congr 1; ext y; /-> y : ℝ  ⊢ (fun y => rexp (-g * (y - X) ^ 2) * (g1 (be c (fi c u)) d (fl c u) (y - psc S (ba c (fi c u))) * g1 (be c (fi c v)) e (fl c v) (y - psc S (ba c (fi c v))))) y = (fun y => rexp (-g * (y - X) ^ 2) * (g1 (be c (fi c v)) e (fl c v) (y - psc S (ba c (fi c v))) * g1 (be c (fi c u)) d (fl c u) (y - psc S (ba c (fi c u))))) y -/ ring
lemma jf_max (c S u d v w t : ℕ) (X : ℝ) : (if min u v ≤ max u v then jf c S (max u v) d (min u v) d (gx w t) X else 0) = jf c S u d v d (gx w t) X := by
  rw [if_pos min_le_max]; rcases le_total u v with h | h
  --> h : u ≤ v  ⊢ jf c S (max u v) d (min u v) d (gx w t) X = jf c S u d v d (gx w t) X
  · rw [max_eq_right h, min_eq_left h, jf_symm _ _ _ _ _ _ (gx_nn ..)]
  --> h : v ≤ u  ⊢ jf c S (max u v) d (min u v) d (gx w t) X = jf c S u d v d (gx w t) X
  · rw [max_eq_left h, min_eq_right h]
lemma sym_tab (i l : ℕ) {x y z : ℝ} (h : x = z) (k : y = z) : (if l ≤ i then (if l ≤ i then x else 0) else if i ≤ l then y else 0) = z := by
  split_ifs <;> first | assumption | omega
lemma ite_zm (x y : ℝ) [Decidable (x = 0)] : (if x = 0 then 0 else x * y) = x * y := by split_ifs with h <;> simp [h]
lemma prod3 (f : ℕ → ℝ) : ∏ k ∈ range 3, f k = f 0 * f 1 * f 2 := by simp [prod_range_succ]
lemma sum3 (f : ℕ → ℝ) : ∑ k ∈ range 3, f k = f 0 + f 1 + f 2 := by simp [sum_range_succ]
lemma sum2 (f : ℕ → ℝ) : ∑ k ∈ range 2, f k = f 0 + f 1 := by simp [sum_range_succ]
lemma max_minmax (f : ℕ → ℕ) (u v : ℕ) : max (f (max u v)) (f (min u v)) = max (f u) (f v) := by
  rcases le_total u v with h | h
  --> h : u ≤ v
  · rw [max_eq_right h, min_eq_left h, max_comm]
  --> h : v ≤ u
  · rw [max_eq_left h, min_eq_right h]
lemma remB_ex (W : TV →ₗ[ℝ] TV →ₗ[ℝ] ℝ) (n : ℕ) (y : ℕ → TV) (d : ℕ → ℝ) :
    ∃ B : TV →ₗ[ℝ] TV →ₗ[ℝ] ℝ, ∀ u v, B u v = W u v - ∑ a ∈ range n, W (y a) u * W (y a) v / d a :=
  ⟨W - ∑ a ∈ range n, (W (y a)).smulRight ((d a)⁻¹ • W (y a)), fun u v => by
    --> ⊢ ((W - ∑ a ∈ range n, (W (y a)).smulRight ((d a)⁻¹ • W (y a))) u) v = (W u) v - ∑ a ∈ range n, (W (y a)) u * (W (y a)) v / d a
    simp only [LinearMap.sub_apply, LinearMap.sum_apply, LinearMap.smulRight_apply, LinearMap.smul_apply, smul_eq_mul]
    --> ⊢ (W u) v - ∑ x ∈ range n, (W (y x)) u * ((d x)⁻¹ * (W (y x)) v) = …
    exact congrArg _ (sum_congr rfl fun _ _ => by ring)⟩
@[irreducible] def remB (W : TV →ₗ[ℝ] TV →ₗ[ℝ] ℝ) (n : ℕ) (y : ℕ → TV) (d : ℕ → ℝ) := (remB_ex W n y d).choose
lemma remB_eq (W n y d u v) : remB W n y d u v = W u v - ∑ a ∈ range n, W (y a) u * W (y a) v / d a := by
  unfold remB; /-> ⊢ (⋯.choose u) v = (W u) v - ∑ a ∈ range n, (W (y a)) u * (W (y a)) v / d a -/ exact (remB_ex W n y d).choose_spec u v
def jT (j C : ℕ) : ℕ := cty (pc (jp j)) C
theorem job_ok (R : Rad.Facts) (T : Typ.Facts) (F : Job.Facts) {j : ℕ} (hj : j < jcount) :
    OB (fun u => Af (tk (jT j 0)) u u - Tf (GV (cth (pc (jp j))) (jP j 2)) u u - ∑ C ∈ range 3, atm (tw (jT j C)) (tC (jT j C)) (jP j C) u) (jcost j) := by
  obtain ⟨hp, j1, j2⟩ := F.1 j hj
  --> hp : jp j < pcount;  j1 : pj (jp j) ≤ j;  j2 : j < pj (jp j) + pjn (jp j)
  obtain ⟨hn, htt, hdl, hix, hcu, hty⟩ := F.2.1 _ hp
  --> hn : 0 < cn (pc (jp j));  htt : 0 < ctt (pc (jp j))
  --> hdl : ∑ C ∈ range 3, tdl (cty (pc (jp j)) C) + (1 + ctt (pc (jp j))) * gv (cth (pc (jp j))) 0 ≤ 1
  --> hix : ∀ i < cn (pc (jp j)), ∀ k < 3, be0 (pc (jp j)) (fi (pc (jp j)) (bix (pc (jp j)) i k)) = be0 (pc (jp j)) i ∧ ba (pc (jp j)) (fi (pc (jp j)) (bix (pc (jp j)) i k)) = ba (pc (jp j)) i ∧ fl (pc (jp j)) (bix (pc (jp j)) i k) = bl (pc (jp j)) i k
  --> hcu : ∀ a < 2, ∀ k < 3, bix (pc (jp j)) (cp (pc (jp j)) a % cn (pc (jp j))) k = cu (pc (jp j)) a
  --> hty : ∀ C < 3, cty (pc (jp j)) C < tcount ∧ tk (cty (pc (jp j)) C) = tk (cty (pc (jp j)) 0) ∧ ∀ i < tn (cty (pc (jp j)) C), cof (pc (jp j)) C + i < cn (pc (jp j)) ∧ ba (pc (jp j)) (cof (pc (jp j)) C + i) = C ∧ be0 (pc (jp j)) (cof (pc (jp j)) C + i) = be0 (cty (pc (jp j)) C) i ∧ ∀ k < 3, bl (pc (jp j)) (cof (pc (jp j)) C + i) k = bl (cty (pc (jp j)) C) i k
  have h : panel (jp j) = 0 := F.2.2.1 _ hp
  first | delta panel at h | unfold panel at h
  extract_lets -merge -underBinder +onlyGivenNames c kk ix TW TY TT TE TD TZ TP own Wq Wr Yr Lr job at h
  --> c : ℕ;  kk : ℝ;  ix : ℕ → ℕ → ℕ;  TW : ℕ → ℕ → ℕ → ℕ → ℕ → ℝ;  TY : ℕ → ℕ → ℕ → ℕ → ℝ
  --> TT TE TD TZ : ℕ → ℕ → ℕ → ℕ → ℕ → ℝ;  TP : ℕ → ℕ → ℕ → ℕ → ℕ → ℕ → ℝ;  own : ℕ → ℕ
  --> Wq : ℕ → ℕ → ℕ → ℕ → ℕ → ℝ;  Wr Yr Lr : ℕ → ℕ → ℕ → ℝ;  job : ℕ → ℕ
  --> h : ∑ i ∈ range (pjn (jp j)), job (pj (jp j) + i) = 0
  have h2 : job j = 0 := Nat.add_sub_cancel' j1 ▸ sum_eq_zero_iff.1 h (j - pj (jp j)) (mem_range.2 (Nat.sub_lt_left_of_lt_add j1 j2))
  clear h
  unfold job at h2
  clear job
  extract_lets -merge -underBinder +onlyGivenNames sx sz Wg Wl Wm Am Bf Bl Bm Th WA WW cf sv sg Pv Ya Yc Lf Ll Lm Wd S0 e0 n0 at h2
  --> sx sz : ℕ;  Wg Wl Wm : ℕ → ℕ → ℕ → ℝ;  Am Bf Bl Bm Th : ℕ → ℕ → ℝ;  WA WW : ℕ → ℕ → ℕ → ℝ
  --> cf sv : ℕ → ℕ → ℝ;  sg Pv Ya Yc Lf Ll Lm Wd : ℕ → ℕ → ℕ → ℝ;  S0 : ℕ → ℕ → ℝ;  e0 n0 : ℕ
  have H := chol_ok n0 e0 S0 (by delta cholU; exact h2)
  --> H : CholI n0 e0 S0
  clear h2
  obtain ⟨B, hB⟩ : ∃ B : ℕ → (ℕ → ℕ) → TV, ∀ i d, B i d = bd c (i % cn c) (jP j (ba c (i % cn c))) d := ⟨_, fun _ _ => rfl⟩
  obtain ⟨b, hb⟩ : ∃ b : ℕ → TV, ∀ i, b i = B i fun _ => 0 := ⟨_, fun _ => rfl⟩
  --> b : ℕ → ↥TV;  hb : ∀ (i : ℕ), b i = B i fun x => 0
  obtain ⟨ab, hab⟩ : ∃ ab : ℕ → RV, ∀ i, ab i = lc 4 (acf kk) fun m => inc (B i fun x => 2 * dk m x) := ⟨_, fun _ => rfl⟩
  have abv (i v) : IP (ab i) (inc v) = AB kk (b i) v := by simp only [hab, hb, hB]; /-> ⊢ (IP (lc 4 (acf kk) fun m => inc (bd c (i % cn c) (jP j (ba c (i % cn c))) fun x => 2 * dk m x))) (inc v) = ((AB kk) (bd c (i % cn c) (jP j (ba c (i % cn c))) fun x => 0)) v -/ exact IP_Ab ..
  have c0 (C) : co (jP j C) 0 = psc (pso (jp j) + sx) C := rfl
  have c1 (C) : co (jP j C) 1 = psc (pso (jp j) + 0) C := rfl
  have c2 (C) : co (jP j C) 2 = psc (pso (jp j) + sz) C := rfl
  have I (i l d e g X) : I3 c (i % cn c) (jP j (ba c (i % cn c))) d (l % cn c) (jP j (ba c (l % cn c))) e g X =
      jf c (pso (jp j) + sx) (ix i 0) (d 0) (ix l 0) (e 0) g (co X 0) * jf c (pso (jp j) + 0) (ix i 1) (d 1) (ix l 1) (e 1) g (co X 1) *
        jf c (pso (jp j) + sz) (ix i 2) (d 2) (ix l 2) (e 2) g (co X 2) := by
    have a (k) (hk : k < 3) (i) : be0 c (fi c (ix i k)) = be0 c (i % cn c) ∧ ba c (fi c (ix i k)) = ba c (i % cn c) ∧ fl c (ix i k) = bl c (i % cn c) k :=
      hix _ (Nat.mod_lt i hn) k hk
    simp only [I3, prod3, jf, be, a 0 (by decide), a 1 (by decide), a 2 (by decide), c0, c1, c2]
  obtain ⟨r0, r2, rp, rj⟩ := F.2.2.2.1 j hj
  --> r0 : js (pj (jp j)) 0 < 3;  r2 : js (pj (jp j)) 2 < 3
  --> rp : ∀ C < 2, ∀ k < 3, jpos (pj (jp j)) C k = jpos j C k;  rj : jp (pj (jp j)) = jp j
  have ow (k) (hk : k < 3) (i) : ba c (fi c (ix i k)) = own i := (hix _ (Nat.mod_lt i hn) k hk).2.1
  have eTW (k) (hk : k < 3) (s C i l t) (ht : t ∈ range (gn (cw c C))) (h : s < 3 ∨ 1 < max C (max (own i) (own l))) :
      TW s (max (ix i k) (ix l k)) (min (ix i k) (ix l k)) C t = jf c (pso (jp j) + s) (ix i k) 0 (ix l k) 0 (gx (cw c C) t) (psc (pso (jp j) + s) C) := by
    refine (if_pos ⟨mem_range.1 ht, ?_⟩).trans (jf_max ..)
    --> ⊢ s < 3 ∨ 1 < max C (max (ba c (fi c (max (ix i k) (ix l k)))) (ba c (fi c (min (ix i k) (ix l k)))))
    rwa [max_minmax fun u => ba c (fi c u), ow k hk, ow k hk]
  have eQ (s w C i l) (h : s < 3 ∧ w < 3 ∨ 1 < max C (max (own i) (own l)))
      (e : ∀ D ≤ max C (max (own i) (own l)), psc (pso (jp j) + s) D = psc (pso (jp j) + sx) D ∧ psc (pso (jp j) + w) D = psc (pso (jp j) + sz) D) :
      Wq s w C i l = WB (cw c C) (jP j C) (b i) (b l) := by
    simp only [hb, hB, WB_bd, I, c0, c1, c2, Wq, TY]; refine sum_congr rfl fun t ht => ?_
    --> t : ℕ;  ht : t ∈ range (gn (cw c C))  ⊢ (long)
    rw [eTW 0 (by decide) _ _ _ _ _ ht (h.imp_left And.left), eTW 1 (by decide) _ _ _ _ _ ht (.inl (by decide)), eTW 2 (by decide) _ _ _ _ _ ht (h.imp_left And.right)]
    simp only [jf, ow 0 (by decide), ow 2 (by decide), e C (le_max_left ..), e (own i) (le_max_of_le_right (le_max_left ..)), e (own l) (le_max_of_le_right (le_max_right ..))]
    ring
  have eR (C i l) (h : max C (max (own i) (own l)) < 2) : Wr C i l = WB (tw (cty c C)) (jP j C) (b i) (b l) := by
    refine eQ _ _ C i l (.inl ⟨r0, r2⟩) fun D hD => ?_
    --> D : ℕ;  hD : D ≤ max C (max (own i) (own l))
    --> ⊢ psc (pso (jp j) + js (pj (jp j)) 0) D = psc (pso (jp j) + sx) D ∧ psc (pso (jp j) + js (pj (jp j)) 2) D = psc (pso (jp j) + sz) D
    have x := rp D (hD.trans_lt h)
    --> x : ∀ k < 3, jpos (pj (jp j)) D k = jpos j D k
    simp only [jpos, rj] at x
    --> x : ∀ k < 3, psc (pso (jp j) + if k = 1 then 0 else js (pj (jp j)) k) D = psc (pso (jp j) + if k = 1 then 0 else js j k) D
    exact ⟨x 0 (by decide), x 2 (by decide)⟩
  have eW (C i l) : Wm C i l = WB (tw (cty c C)) (jP j C) (b i) (b l) := by
    have a (i l) : Wg C i l = WB (cw c C) (jP j C) (b i) (b l) := by
      by_cases h : max C (max (own i) (own l)) < 2
      --> h : max C (max (own i) (own l)) < 2
      · exact (if_pos h).trans (eR C i l h)
      --> h : ¬max C (max (own i) (own l)) < 2
      · exact (if_neg h).trans (eQ sx sz C i l (.inr (not_lt.1 h)) fun _ _ => ⟨rfl, rfl⟩)
    exact sym_tab i l (a i l) ((a l i).trans ((pos_W ..).sy ..))
  have eD (s u v d e) : TD s u v d e = (-0.5) ^ (d + e) * jf c (pso (jp j) + s) u (2 * d) v (2 * e) 0 0 :=
    sym_tab u v rfl (by rw [add_comm, jf_symm _ _ _ _ _ _ le_rfl])
  have eI (i l d e) : IP (inc (B i d)) (inc (B l e)) = jf c (pso (jp j) + sx) (ix i 0) (d 0) (ix l 0) (e 0) 0 0 * jf c (pso (jp j) + 0) (ix i 1) (d 1) (ix l 1) (e 1) 0 0 *
        jf c (pso (jp j) + sz) (ix i 2) (d 2) (ix l 2) (e 2) 0 0 := by
    refine Eq.trans ?_ (I i l d e 0 0)
    --> ⊢ (IP (inc (B i d))) (inc (B l e)) = I3 c (i % cn c) (jP j (ba c (i % cn c))) d (l % cn c) (jP j (ba c (l % cn c))) e 0 0
    rw [← int_bd _ _ _ _ _ _ _ _ le_rfl, hB, hB]; simp only [ga, neg_zero, zero_mul, exp_zero, one_mul]; /-> ⊢ (IP (inc (bd c (i % cn c) (jP j (ba c (i % cn c))) d))) (inc (bd c (l % cn c) (jP j (ba c (l % cn c))) e)) = ∫ (x : Space), ↑(bd c (i % cn c) (jP j (ba c (i % cn c))) d) x * ↑(bd c (l % cn c) (jP j (ba c (l % cn c))) e) x -/ rfl
  have eA (i l) : Am i l = AB kk (b i) (b l) := by
    simp only [← abv]; simp only [hab, hb, lc_left, eI, Am, TZ, eD]; norm_num [sum_range_succ, dk, acf]; ring
  have eB (i l) : Bm i l = IP (ab i) (ab l) := by
    have a (i l) : Bf i l = IP (ab i) (ab l) := by
      simp only [hab, lc_lc, eI, Bf, TZ, eD]; norm_num [sum_range_succ, dk, acf]; ring
    exact sym_tab i l (a i l) ((a l i).trans (pos_IP.sy ..))
  have eT (i l) : Th i l = TB (cth c) (jP j 2) (b i) (b l) := by
    simp only [hb, hB, TB_bd, WB_bd, I, c0, c1, c2, Th, TT, jf_max, ← sum_div]
  have cu' (a) (ha : a < 2) : ix (cp c a) 0 = cu c a ∧ ix (cp c a) 1 = cu c a ∧ ix (cp c a) 2 = cu c a :=
    ⟨hcu a ha 0 (by decide), hcu a ha 1 (by decide), hcu a ha 2 (by decide)⟩
  have eWA (a) (ha : a < 2) (C i) : WA C a i = IP (mulW (cw c C) (jP j C) (b (cp c a))) (ab i) := by
    simp only [hab, lc_right, IP_mulW, hb, hB, WB_bd, I, c0, c1, c2, WA, TP, cu' a ha]
  have eWW (a) (ha : a < 2) (C D) : WW C D a = IP (mulW (cw c C) (jP j C) (b (cp c a))) (mulW (cw c D) (jP j D) (b (cp c a))) := by
    rw [IP_WW0]; refine sum_congr rfl fun t _ => congrArg _ (sum_congr rfl fun u _ => congrArg _ ?_)
    --> t : ℕ;  x✝¹ : t ∈ range (gn (cw c C));  u : ℕ;  x✝ : u ∈ range (gn (cw c D))
    --> ⊢ jww j c (cu c a) (gx (cw c C) t) (gx (cw c D) u) C D = ∫ (x : Space), ga (gx (cw c C) t) (jP j C) x * ga (gx (cw c D) u) (jP j D) x * (↑(b (cp c a)) x * ↑(b (cp c a)) x)
    simp only [ga_two (gx_nn (cw c C) t) (gx_nn (cw c D) u)]; simp only [mul_assoc]
    --> ⊢ … = ∫ (x : Space), ga (gx (cw c C) t * gx (cw c D) u / (gx (cw c C) t + gx (cw c D) u)) (jP j C) (jP j D) * (ga (gx (cw c C) t + gx (cw c D) u) ((gx (cw c C) t + gx (cw c D) u)⁻¹ • (gx (cw c C) t • jP j C + gx (cw c D) u • jP j D)) x * (↑(b (cp c a)) x * ↑(b (cp c a)) x))
    rw [integral_const_mul, hb, hB, int_bd _ _ _ _ _ _ _ _ (add_nonneg (gx_nn ..) (gx_nn ..)), I, jww, prod3, sum3, ga, nsq, Fin.sum_univ_three]
    simp only [cu' a ha]; simp [co, jP, sx, sz, div_eq_inv_mul, mul_add]
  obtain ⟨f, hf⟩ : ∃ f : ℕ → RV, ∀ a, f a = lc (cn c) (cf a) ab + if a < 2 then lc 3 (jb j a) fun C => mulW (cw c C) (jP j C) (b (cp c a)) else 0 := ⟨_, fun _ => rfl⟩
  have fv (a v) : IP (f a) (inc v) = ∑ l ∈ range (cn c), cf a l * AB kk (b l) v + if a < 2 then ∑ C ∈ range 3, jb j a C * WB (tw (cty c C)) (jP j C) (b (cp c a)) v else 0 := by
    rw [hf]; /-> ⊢ (IP (lc (cn c) (cf a) ab + if a < 2 then lc 3 (jb j a) fun C => (mulW (cw c C) (jP j C)) (b (cp c a)) else 0)) (inc v) = … -/ split_ifs <;> simp only [map_add, LinearMap.add_apply, lc_left, abv, IP_mulW, cw, add_zero]
  have es (a i) : sv a i = IP (f a) (inc (b i)) := by simp only [sv, fv, eA, eW]
  obtain ⟨Z, hZ⟩ : ∃ Z : ℕ → TV →ₗ[ℝ] TV, ∀ C g, Z C g = lc 2 (fun a => jb j a C * IP (f a) (inc g)) fun a => b (cp c a) :=
    ⟨fun C => ∑ a ∈ range 2, (jb j a C • (IP (f a) ∘ₗ inc)).smulRight (b (cp c a)), fun C g => LinearMap.sum_apply ..⟩
  have ok (C) (hC : C < 3) : TypOK (cty c C) (jP j C) := typ_ok R T (hty C hC).1 _
  have bo (C) (hC : C < 3) (i) (hi : i < tn (cty c C)) : b (cof c C + i) = b0 (cty c C) i (jP j C) := by
    obtain ⟨a1, a2, a3, a4⟩ := (hty C hC).2.2 i hi
    --> a1 : cof (pc (jp j)) C + i < cn (pc (jp j));  a2 : ba (pc (jp j)) (cof (pc (jp j)) C + i) = C
    --> a3 : be0 (pc (jp j)) (cof (pc (jp j)) C + i) = be0 (cty (pc (jp j)) C) i
    --> a4 : ∀ k < 3, bl (pc (jp j)) (cof (pc (jp j)) C + i) k = bl (cty (pc (jp j)) C) i k
    rw [hb, hB, Nat.mod_eq_of_lt a1, b0_eq]; ext x
    --> x : Space
    --> ⊢ ↑(bd c (cof (pc (jp j)) C + i) (jP j (ba c (cof (pc (jp j)) C + i))) fun x => 0) x = ↑(bd (cty c C) i (jP j C) fun x => 0) x
    simp only [bd, pg, be, c, a2, a3, a4 0 (by decide), a4 1 (by decide), a4 2 (by decide)]
  refine (job_abs (k := kk) (tt := ctt c) htt (cty c) (jP j) (cth c) ok (fun C hC => (hty C hC).2.1) hdl (cn c) b
    (fun C hC i hi => ⟨_, ((hty C hC).2.2 i hi).1, bo C hC i hi⟩) (2 + jr j) f Z (fun g v hv => ?_) fun M sy hM => H.2 M sy fun i l => ?_).mono (fun _ _ => le_rfl) ?_
  --> g v : ↥TV;  hv : ∀ i < cn c, ((AB kk) (b i)) v = 0
  --> ⊢ ∑ a ∈ range (2 + jr j), (IP (f a)) (inc g) * (IP (f a)) (inc v) = ∑ C ∈ range 3, ((WB (tw (cty c C)) (jP j C)) ((Z C) g)) v
  · have z (a) : ∑ l ∈ range (cn c), cf a l * AB kk (b l) v = 0 := sum_eq_zero fun l hl => by rw [hv l (mem_range.1 hl), mul_zero]
    simp only [fv _ v, z, hZ, lc_left]; rw [sum_range_add]; simp [sum3, sum2, show ∀ x : ℕ, ¬ 2 + x ≤ 1 from fun x => by omega]; ring
  --> M : ℕ → ℕ → ℝ;  sy : ∀ (i l : ℕ), M i l = M l i;  i l : ℕ  ⊢ M i l = S0 i l
  · rw [hM]; simp only [S0, eA, eT, es]
    refine congrArg _ (sum_congr rfl fun C hC => ?_)
    --> C : ℕ;  hC : C ∈ range 3  ⊢ (long)
    rw [mem_range] at hC
    --> hC : C < 3  ⊢ (long)
    have eP (a i) : Pv C a i = AB kk (tpv (cty c C) a (jP j C)) (b i) := by
      rw [tpv, lc_left]; /-> ⊢ Pv C a i = ∑ i_1 ∈ range (tps (cty c C)), tpa (cty c C) a i_1 * ((AB kk) (b0 (cty c C) i_1 (jP j C))) (b i) -/ exact sum_congr rfl fun l hl => by rw [eA, bo C hC l ((mem_range.1 hl).trans_le (ok C hC).ps)]
    obtain ⟨y, hy⟩ : ∃ y : ℕ → TV, ∀ a, tev (cty c C) (tm (cty c C) + a) (jP j C) = y a := ⟨_, fun _ => rfl⟩
    have il (a) (ha : a ∈ range (tny (cty c C))) (l) (hl : l ∈ range (tEn (cty c C) (tm (cty c C) + a))) :=
      (ok C hC).ix _ (Nat.add_lt_add_left (mem_range.1 ha) _) l (mem_range.1 hl)
    --> il : ∀ a ∈ range (tny (cty c C)), ∀ l ∈ range (tEn (cty c C) (tm (cty c C) + a)), tEi (cty c C) (tm (cty c C) + a) l < tn (cty c C)
    --> ⊢ (long)
    have eYr (a) (ha : a ∈ range (tny (cty c C))) (i) (h : max C (own i) < 2) : Yr C i a = WB (tw (cty c C)) (jP j C) (y a) (b i) := by
      rw [← hy, tev, lc_left]; refine sum_congr rfl fun l hl => ?_
      --> hl : l ∈ range (tEn (cty c C) (tm (cty c C) + a))
      --> ⊢ tE (cty c C) (tm (cty c C) + a) l * Wr C (cof c C + tEi (cty c C) (tm (cty c C) + a) l) i = tE (cty c C) (tm (cty c C) + a) l * ((WB (tw (cty c C)) (jP j C)) (b0 (cty c C) (tEi (cty c C) (tm (cty c C) + a) l) (jP j C))) (b i)
      obtain ⟨a1, a2, -⟩ := (hty C hC).2.2 _ (il a ha l hl)
      --> a1 : cof (pc (jp j)) C + tEi (cty c C) (tm (cty c C) + a) l < cn (pc (jp j))
      --> a2 : ba (pc (jp j)) (cof (pc (jp j)) C + tEi (cty c C) (tm (cty c C) + a) l) = C
      have o : own (cof c C + tEi (cty c C) (tm (cty c C) + a) l) = C := (congrArg (ba c) (Nat.mod_eq_of_lt a1)).trans a2
      rw [eR _ _ _ (by rwa [o, ← max_assoc, max_self]), bo C hC _ (il a ha l hl)]
    have eY (a) (ha : a ∈ range (tny (cty c C))) (i) : Ya C i a = WB (tw (cty c C)) (jP j C) (y a) (b i) := by
      by_cases h : max C (own i) < 2
      --> h : max C (own i) < 2
      · exact (if_pos h).trans (eYr a ha i h)
      --> h : ¬max C (own i) < 2
      refine (if_neg h).trans ?_
      --> ⊢ ∑ l ∈ range (tEn (cty c C) (tm (cty c C) + a)), tE (cty c C) (tm (cty c C) + a) l * Wm C (cof c C + tEi (cty c C) (tm (cty c C) + a) l) i = …
      rw [← hy, tev, lc_left]; /-> ⊢ … = ∑ i_1 ∈ range (tEn (cty c C) (tm (cty c C) + a)), tE (cty c C) (tm (cty c C) + a) i_1 * ((WB (tw (cty c C)) (jP j C)) (b0 (cty c C) (tEi (cty c C) (tm (cty c C) + a) i_1) (jP j C))) (b i) -/ exact sum_congr rfl fun l hl => by rw [eW, bo C hC _ (il a ha l hl)]
    have eL (i l) : Lm C i l = remB (WB (tw (cty c C)) (jP j C)) (tny (cty c C)) y (tEd (cty c C)) (b i) (b l) := by
      have a (i l) : Lf C i l = remB (WB (tw (cty c C)) (jP j C)) (tny (cty c C)) y (tEd (cty c C)) (b i) (b l) := by
        rw [remB_eq]
        --> ⊢ Lf C i l = ((WB (tw (cty c C)) (jP j C)) (b i)) (b l) - ∑ a ∈ range (tny (cty c C)), ((WB (tw (cty c C)) (jP j C)) (y a)) (b i) * ((WB (tw (cty c C)) (jP j C)) (y a)) (b l) / tEd (cty c C) a
        by_cases h : l ≤ i ∧ max C (max (own i) (own l)) < 2
        --> h : l ≤ i ∧ max C (max (own i) (own l)) < 2
        · refine (if_pos h).trans ((if_pos h).trans (congrArg₂ _ (eR C i l h.2) (sum_congr rfl fun a ha => ?_)))
          --> a : ℕ;  ha : a ∈ range (tny (cty c C))  ⊢ Yr C i a * (Yr C l a / tEd (cty c C) a) = …
          have g := h.2; simp only [max_lt_iff] at g
          --> g : C < 2 ∧ own i < 2 ∧ own l < 2
          rw [eYr a ha i (max_lt g.1 g.2.1), eYr a ha l (max_lt g.1 g.2.2), mul_div_assoc]
        --> h : ¬(l ≤ i ∧ max C (max (own i) (own l)) < 2)
        · exact (if_neg h).trans (congrArg₂ _ (eW C i l) (sum_congr rfl fun a ha => by simp only [Yc, eY a ha, mul_div_assoc]))
      refine sym_tab i l (a i l) ((a l i).trans ?_)
      --> ⊢ (… (b l)) (b i) = ((remB (WB (tw (cty c C)) (jP j C)) (tny (cty c C)) y (tEd (cty c C))) (b i)) (b l)
      rw [remB_eq, remB_eq]; /-> ⊢ ((WB (tw (cty c C)) (jP j C)) (b l)) (b i) - ∑ a ∈ range (tny (cty c C)), ((WB (tw (cty c C)) (jP j C)) (y a)) (b l) * ((WB (tw (cty c C)) (jP j C)) (y a)) (b i) / tEd (cty c C) a = ((WB (tw (cty c C)) (jP j C)) (b i)) (b l) - ∑ a ∈ range (tny (cty c C)), ((WB (tw (cty c C)) (jP j C)) (y a)) (b i) * ((WB (tw (cty c C)) (jP j C)) (y a)) (b l) / tEd (cty c C) a -/ exact congrArg₂ _ ((pos_W ..).sy ..) (sum_congr rfl fun _ _ => by rw [mul_comm])
    rw [LamB_eq]
    refine congrArg₂ _ (by simp only [eP, eW]; ring) (congrArg (· / _) ?_)
    --> ⊢ ((WB (tw (cty c C)) (jP j C)) (b i - (Z C) (b i))) (b l - (Z C) (b l)) - ∑ a ∈ range (tny (cty c C)), ((WB (tw (cty c C)) (jP j C)) (tev (cty c C) (tm (cty c C) + a) (jP j C))) (b i - (Z C) (b i)) * ((WB (tw (cty c C)) (jP j C)) (tev (cty c C) (tm (cty c C) + a) (jP j C))) (b l - (Z C) (b l)) / tEd (cty c C) a = Lm C i l - ∑ a ∈ range 2, (sg C a i * Lm C (cp c a) l + sg C a l * Wd C a i)
    simp only [hy]; rw [← remB_eq]
    --> ⊢ ((remB (WB (tw (cty c C)) (jP j C)) (tny (cty c C)) y (tEd (cty c C))) (b i - (Z C) (b i))) (b l - (Z C) (b l)) = …
    simp only [Wd, sg, es, eL, map_sub, LinearMap.sub_apply, hZ, lc_left, lc_right, sum2]; ring
  --> ⊢ ∑ a ∈ range (2 + jr j), (IP (f a)) (f a) + ∑ C ∈ range 3, tcost (cty c C) ≤ jcost j
  · refine le_of_eq_of_le (congrArg (· + _) (sum_congr rfl fun a _ => ?_)) (bad_iff.1 H.1)
    --> a : ℕ;  x✝ : a ∈ range (2 + jr j)
    --> ⊢ (IP (f a)) (f a) = ∑ i ∈ range (cn c), cf a i * ∑ l ∈ range (cn c), cf a l * Bm i l + if a < 2 then ∑ C ∈ range 3, if jb j a C = 0 then 0 else jb j a C * (2 * ∑ i ∈ range (cn c), cf a i * WA C a i + ∑ D ∈ range 3, if jb j a D = 0 then 0 else jb j a D * WW C D a) else 0
    rw [hf]; by_cases ha : a < 2
    --> ha : a < 2
    --> ⊢ (IP (lc (cn c) (cf a) ab + if a < 2 then lc 3 (jb j a) fun C => (mulW (cw c C) (jP j C)) (b (cp c a)) else 0)) (lc (cn c) (cf a) ab + if a < 2 then lc 3 (jb j a) fun C => (mulW (cw c C) (jP j C)) (b (cp c a)) else 0) = …
    · simp only [if_pos ha, ite_zm, eB, eWA a ha, eWW a ha, map_add, LinearMap.add_apply]
      rw [pos_IP.sy (lc (cn c) (cf a) ab) (lc 3 _ _)]; simp only [lc_lc, sum3]; ring
    --> ha : ¬a < 2
    --> ⊢ (IP (lc (cn c) (cf a) ab + if a < 2 then lc 3 (jb j a) fun C => (mulW (cw c C) (jP j C)) (b (cp c a)) else 0)) (lc (cn c) (cf a) ab + if a < 2 then lc 3 (jb j a) fun C => (mulW (cw c C) (jP j C)) (b (cp c a)) else 0) = …
    · simp only [if_neg ha, add_zero, lc_lc, eB]
end LB
end
end

-- Module Geo
def Geo.Facts : Prop :=
  (∀ «l» : ℕ, «l» < (Numerics.«lvn») → (((Numerics.«ricbad» (Numerics.«lvi» «l» (0 : ℕ)) (0 : ℕ) (0 : ℝ) (Numerics.«lvi» «l» (1 : ℕ)) (Numerics.«lvr» «l» (0 : ℕ)) (Numerics.«lvi» «l» (2 : ℕ)) (2 : ℕ)) = (0 : ℕ)) ∧ (((Numerics.«rnode» (Numerics.«lvi» «l» (0 : ℕ))) = (0 : ℕ)) … (the rest restates the numerics in Lean)
section
noncomputable section
namespace LB
open QM MeasureTheory Finset Real Numerics
set_option maxHeartbeats 100000
structure GF : Prop where
  R : Rad.Facts
  T : Typ.Facts
  J : Job.Facts
  A : GeoA.Facts
  G : Geo.Facts
lemma jat_ok {j C : ℕ} {x z : ℝ} (h : jat j C x z = 0) : jP j C = xz x z := by
  obtain ⟨a, b, c⟩ := bad_iff.1 h; rw [jP, a, b, c]; /-> a : jpos j C 0 = x;  b : jpos j C 1 = 0;  c : jpos j C 2 = z  ⊢ !₂[x, 0, z] = xz x z -/ rfl
lemma jbad_ok (F : GF) {j a b w th : ℕ} {R x z k : ℝ} (h : jbad j a b w th R x z k = 0) :
    OB (fun u => Af k u u - atm a a (xz 0 0) u - atm b b (xz 0 R) u - (Tf (GV th (xz x z)) u u + Wf (GV w (xz x z)) u u)) (jcost j) := by
  obtain ⟨h0, h1, h2, h3, h4, h5, h6, h7, p0, p1, p2, hk⟩ := bad_iff.1 h
  --> h0 : j < jcount;  h1 : tw (jty j 0) = a;  h2 : tC (jty j 0) = a;  h3 : tw (jty j 1) = b
  --> h4 : tC (jty j 1) = b;  h5 : tw (jty j 2) = w;  h6 : 2 ≤ tC (jty j 2);  h7 : cth (pc (jp j)) = th
  --> p0 : jat j 0 0 0 = 0;  p1 : jat j 1 0 R = 0;  p2 : jat j 2 x z = 0;  hk : tk (jty j 0) ≤ k
  refine (job_ok F.R F.T F.J h0).mono (fun u _ => ?_) le_rfl
  --> u : Space → ℝ;  x✝ : Trial u
  --> ⊢ Af (tk (jT j 0)) u u - Tf (GV (cth (pc (jp j))) (jP j 2)) u u - ∑ C ∈ range 3, atm (tw (jT j C)) (tC (jT j C)) (jP j C) u ≤ …
  simp only [show jT = jty from rfl, sum3, h1, h2, h3, h4, h5, h7, atm2 _ h6, jat_ok p0, jat_ok p1, jat_ok p2, Af]
  --> ⊢ Tf (fun x => 1) u u + tk (jty j 0) * ip u u - Tf (GV th (xz x z)) u u - (atm a a (xz 0 0) u + atm b b (xz 0 R) u + Wf (GV w (xz x z)) u u) ≤ Tf (fun x => 1) u u + k * ip u u - atm a a (xz 0 0) u - atm b b (xz 0 R) u - …
  linarith [mul_le_mul_of_nonneg_right hk (ip_nn u)]
lemma jbad_two (F : GF) {j a b : ℕ} {R k : ℝ} (h : jbad j a b 3 3 R 0 0 k = 0) {P Q : Space} (e : ‖Q - P‖ = R) : OQ k a b 3 P Q P (jcost j) :=
  OQ.two F.R (T := 0) ((jbad_ok F h).mono (fun u _ => by simp only [e, atm3 F.R, Tf3 F.R, Wf3 F.R, add_zero, le_rfl]) le_rfl)
lemma box_far {a b x : ℝ} (h : x ∈ Set.Icc a b) (R : ℝ) : max (max (a - R) (R - b)) 0 ^ 2 ≤ (R - x) ^ 2 := by
  rw [← sq_abs (R - x)]
  --> ⊢ max (max (a - R) (R - b)) 0 ^ 2 ≤ |R - x| ^ 2
  exact pow_le_pow_left₀ (le_max_right ..) (max_le (max_le (by linarith [h.1, neg_le_abs (R - x)]) (by linarith [h.2, le_abs_self (R - x)])) (abs_nonneg _)) 2
def Good (s : ℕ) (P Q S : Space) : Prop :=
  OQ (shk s) (sha s 0) (sha s 1) 2 P Q S (shE s + gv (uid (sha s 0)) (‖P - S‖ ^ 2) + gv (uid (sha s 1)) (‖Q - S‖ ^ 2))
lemma node_ok (F : GF) (s : ℕ) {x z : ℝ} (H : ‖xz 0 0 - xz x z‖ ^ 2 < spD (shm s) ^ 2 ∨ ‖xz 0 (shR s) - xz x z‖ ^ 2 < spD (shm s) ^ 2) (n : ℕ) :
    n < ndn → nds n = s → x ∈ Set.Icc (ndx 0 n) (ndx 1 n) → z ∈ Set.Icc (ndz 0 n) (ndz 1 n) → Good s (xz 0 0) (xz 0 (shR s)) (xz x z) := by
  induction n using Nat.strong_induction_on with | _ n ih
  --> ih : ∀ m < n, m < ndn → nds m = s → x ∈ Set.Icc (ndx 0 m) (ndx 1 m) → z ∈ Set.Icc (ndz 0 m) (ndz 1 m) → Good s (xz 0 0) (xz 0 (shR s)) (xz x z)
  intro hn hs hx hz
  --> hn : n < ndn;  hs : nds n = s;  hx : x ∈ Set.Icc (ndx 0 n) (ndx 1 n)
  --> hz : z ∈ Set.Icc (ndz 0 n) (ndz 1 n)
  have h := F.G.2.1 n hn
  --> h : ndbad n = 0
  have sub {m a b c d} (h : ndsub n m a b c d = 0) (hx : x ∈ Set.Icc a b) (hz : z ∈ Set.Icc c d) : Good s (xz 0 0) (xz 0 (shR s)) (xz x z) := by
    obtain ⟨h1, h2, h3, h4, h5, h6⟩ := bad_iff.1 h
    --> h1 : m < n;  h2 : nds m = nds n;  h3 : ndx 0 m ≤ a;  h4 : b ≤ ndx 1 m;  h5 : ndz 0 m ≤ c
    --> h6 : d ≤ ndz 1 m
    exact ih m h1 (h1.trans hn) (h2.trans hs) (Set.Icc_subset_Icc h3 h4 hx) (Set.Icc_subset_Icc h5 h6 hz)
  unfold ndbad at h
  --> h : (if ndk n = 0 then ndfar n 0 + ndfar n (shR (nds n)) else if ndk n = 1 then ndsub n (ndc 0 n) (ndx 0 n) (ndx 1 (ndc 0 n)) (ndz 0 n) (ndz 1 n) + ndsub n (ndc 1 n) (ndx 1 (ndc 0 n)) (ndx 1 n) (ndz 0 n) (ndz 1 n) else if ndk n = 2 then ndsub n (ndc 0 n) (ndx 0 n) (ndx 1 n) (ndz 0 n) (ndz 1 (ndc 0 n)) + ndsub n (ndc 1 n) (ndx 0 n) (ndx 1 n) (ndz 1 (ndc 0 n)) (ndz 1 n) else ndleaf n (nds n) (ndk n - 3)) = 0
  split_ifs at h
  --> h✝ : ndk n = 0;  h : ndfar n 0 + ndfar n (shR (nds n)) = 0
  · simp only [Nat.add_eq_zero_iff, ndfar, bad_iff, hs] at h
    --> h : spD (shm s) ^ 2 ≤ max (max (ndx 0 n - 0) (0 - ndx 1 n)) 0 ^ 2 + max (max (ndz 0 n - 0) (0 - ndz 1 n)) 0 ^ 2 ∧ spD (shm s) ^ 2 ≤ max (max (ndx 0 n - 0) (0 - ndx 1 n)) 0 ^ 2 + max (max (ndz 0 n - shR s) (shR s - ndz 1 n)) 0 ^ 2
    simp only [xz_sq] at H
    --> H : (0 - x) ^ 2 + (0 - z) ^ 2 < spD (shm s) ^ 2 ∨ (0 - x) ^ 2 + (shR s - z) ^ 2 < spD (shm s) ^ 2
    rcases H with H | H <;> linarith [h.1, h.2, box_far hx 0, box_far hz 0, box_far hz (shR s)]
  --> h✝¹ : ¬ndk n = 0;  h✝ : ndk n = 1
  --> h : ndsub n (ndc 0 n) (ndx 0 n) (ndx 1 (ndc 0 n)) (ndz 0 n) (ndz 1 n) + ndsub n (ndc 1 n) (ndx 1 (ndc 0 n)) (ndx 1 n) (ndz 0 n) (ndz 1 n) = 0
  · rw [Nat.add_eq_zero_iff] at h
    --> h : ndsub n (ndc 0 n) (ndx 0 n) (ndx 1 (ndc 0 n)) (ndz 0 n) (ndz 1 n) = 0 ∧ ndsub n (ndc 1 n) (ndx 1 (ndc 0 n)) (ndx 1 n) (ndz 0 n) (ndz 1 n) = 0
    exact (le_total x _).elim (fun k => sub h.1 ⟨hx.1, k⟩ hz) fun k => sub h.2 ⟨k, hx.2⟩ hz
  --> h✝² : ¬ndk n = 0;  h✝¹ : ¬ndk n = 1;  h✝ : ndk n = 2
  --> h : ndsub n (ndc 0 n) (ndx 0 n) (ndx 1 n) (ndz 0 n) (ndz 1 (ndc 0 n)) + ndsub n (ndc 1 n) (ndx 0 n) (ndx 1 n) (ndz 1 (ndc 0 n)) (ndz 1 n) = 0
  · rw [Nat.add_eq_zero_iff] at h
    --> h : ndsub n (ndc 0 n) (ndx 0 n) (ndx 1 n) (ndz 0 n) (ndz 1 (ndc 0 n)) = 0 ∧ ndsub n (ndc 1 n) (ndx 0 n) (ndx 1 n) (ndz 1 (ndc 0 n)) (ndz 1 n) = 0
    exact (le_total z _).elim (fun k => sub h.1 hx ⟨hz.1, k⟩) fun k => sub h.2 hx ⟨k, hz.2⟩
  --> h✝² : ¬ndk n = 0;  h✝¹ : ¬ndk n = 1;  h✝ : ¬ndk n = 2;  h : ndleaf n (nds n) (ndk n - 3) = 0
  simp only [ndleaf, Nat.add_eq_zero_iff, sum_eq_zero_iff, bad_iff, hs] at h
  obtain ⟨⟨hl, hV⟩, h⟩ := h
  --> h : ∀ i ∈ range 4, jbad (ndc i n) (sha s 0) (sha s 1) (lvi (ndk n - 3) 4) (lvi (ndk n - 3) 3) (shR s) (ndx (i % 2) n) (ndz (i / 2) n) (shk s - lvr (ndk n - 3) 0) = 0 ∧ jcost (ndc i n) ≤ shE s + gtan (uid (sha s 0)) (ndy 0 n) ((0 - ndx (i % 2) n) ^ 2 + (0 - ndz (i / 2) n) ^ 2) + gtan (uid (sha s 1)) (ndy 1 n) ((0 - ndx (i % 2) n) ^ 2 + (shR s - ndz (i / 2) n) ^ 2)
  --> hl : ndk n - 3 < lvn;  hV : (ndx 1 n - ndx 0 n) ^ 2 + (ndz 1 n - ndz 0 n) ^ 2 ≤ 4 * lvr (ndk n - 3) 1
  obtain ⟨l1, l2, l3, l4⟩ := F.G.1 _ hl
  --> l1 : ricbad (lvi (ndk n - 3) 0) 0 0 (lvi (ndk n - 3) 1) (lvr (ndk n - 3) 0) (lvi (ndk n - 3) 2) 2 = 0
  --> l2 : rnode (lvi (ndk n - 3) 0) = 0
  --> l3 : infl (lvi (ndk n - 3) 2) (lvi (ndk n - 3) 4) (lvr (ndk n - 3) 1) = 0
  --> l4 : infl (lvi (ndk n - 3) 1) (lvi (ndk n - 3) 3) (lvr (ndk n - 3) 1) = 0
  obtain ⟨p, M⟩ := mix_box (X := (ndx · n)) (Z := (ndz · n)) hx hz hV
  --> p : ℕ → ℝ;  M : Mix p (fun v => xz (ndx (v % 2) n) (ndz (v / 2) n)) (xz x z) (lvr (ndk n - 3) 1)
  refine (M.ob F.R l1 l2 l3 l4 fun v hv => jbad_ok F (h v (mem_range.2 hv)).1).mono le_rfl ?_
  --> ⊢ ∑ v ∈ range 4, p v * jcost (ndc v n) ≤ shE s + gv (uid (sha s 0)) (‖xz 0 0 - xz x z‖ ^ 2) + gv (uid (sha s 1)) (‖xz 0 (shR s) - xz x z‖ ^ 2)
  refine (sum_le_sum fun v hv => mul_le_mul_of_nonneg_left (h v hv).2 (M.nn v)).trans ?_
  --> ⊢ ∑ i ∈ range 4, p i * (shE s + gtan (uid (sha s 0)) (ndy 0 n) ((0 - ndx (i % 2) n) ^ 2 + (0 - ndz (i / 2) n) ^ 2) + gtan (uid (sha s 1)) (ndy 1 n) ((0 - ndx (i % 2) n) ^ 2 + (shR s - ndz (i / 2) n) ^ 2)) ≤ …
  simp only [← xz_sq]; simp only [mul_add, sum_add_distrib, ← sum_mul, M.one, one_mul]
  --> ⊢ shE s + ∑ x ∈ range 4, p x * gtan (uid (sha s 0)) (ndy 0 n) (‖xz 0 0 - xz (ndx (x % 2) n) (ndz (x / 2) n)‖ ^ 2) + ∑ x ∈ range 4, p x * gtan (uid (sha s 1)) (ndy 1 n) (‖xz 0 (shR s) - xz (ndx (x % 2) n) (ndz (x / 2) n)‖ ^ 2) ≤ …
  exact add_le_add (add_le_add le_rfl (M.tan ..)) (M.tan ..)
theorem sheet_ok (F : GF) {s : ℕ} (hs : s < shn) {P Q : Space} (e : ‖Q - P‖ = shR s) (S : Space) : Good s P Q S := by
  obtain ⟨ha, hb, hK, hD, hn, ns, x0, z1, bx, j1, j2, hE⟩ := bad_iff.1 (F.G.2.2.1 s hs)
  --> ha : sha s 0 < 4;  hb : sha s 1 < 4;  hK : 0 < spK (shm s);  hD : 0 ≤ spD (shm s)
  --> hn : shroot s < ndn;  ns : nds (shroot s) = s;  x0 : ndx 0 (shroot s) ≤ 0
  --> z1 : shR s + spD (shm s) ≤ ndz 1 (shroot s)
  --> bx : shR s = 0 ∧ 0 ≤ ndx 1 (shroot s) ∧ ndz 0 (shroot s) ≤ 0 ∨ spD (shm s) ≤ ndx 1 (shroot s) ∧ ndz 0 (shroot s) ≤ -spD (shm s)
  --> j1 : jbad (shj s 0) 2 3 3 3 0 0 0 (shk s - spk (shm s) 2 (sha s 0) (sha s 1)) = 0
  --> j2 : jbad (shj s 1) (sha s 0) (sha s 1) 3 3 (shR s) 0 0 (shk s - spk (shm s) 2 (sha s 0) (sha s 1)) = 0
  --> hE : jcost (shj s 0) + jcost (shj s 1) + spc (shm s) 2 (sha s 0) (sha s 1) ≤ shE s
  by_cases H : spD (shm s) ≤ ‖S - P‖ ∧ spD (shm s) ≤ ‖S - Q‖
  --> H : spD (shm s) ≤ ‖S - P‖ ∧ spD (shm s) ≤ ‖S - Q‖
  · refine (split_ok F.R F.A (by norm_num) ha hb (d := spd (shm s)) hK (jbad_two F j1 (P := S) (Q := S) (by simp)) (jbad_two F j2 e) H.1 H.2).s12.s23.mono (sub_add_cancel ..).le (hE.trans ?_)
    --> ⊢ shE s ≤ shE s + gv (uid (sha s 0)) (‖P - S‖ ^ 2) + gv (uid (sha s 1)) (‖Q - S‖ ^ 2)
    exact le_add_of_le_of_nonneg (le_add_of_nonneg_right (gv_nn ..)) (gv_nn ..)
  --> H : ¬(spD (shm s) ≤ ‖S - P‖ ∧ spD (shm s) ≤ ‖S - Q‖)
  obtain ⟨L, x, z, hx, ax, e1, e2⟩ := frame2 (Q - P) (S - P)
  --> L : Space ≃ₗᵢ[ℝ] Space;  x z : ℝ;  hx : 0 ≤ x;  ax : ‖Q - P‖ = 0 → x = 0 ∧ 0 ≤ z
  --> e1 : L (xz 0 ‖Q - P‖) = Q - P;  e2 : L (xz x z) = S - P
  have R0 := e ▸ norm_nonneg (Q - P)
  --> R0 : 0 ≤ shR s
  rw [e] at ax e1
  --> ax : shR s = 0 → x = 0 ∧ 0 ≤ z;  e1 : L (xz 0 (shR s)) = Q - P
  have n1 : ‖xz 0 0 - xz x z‖ = ‖P - S‖ := by rw [← L.norm_map, map_sub, e2, xz0]; /-> ⊢ ‖L 0 - (S - P)‖ = ‖P - S‖ -/ simp
  have n2 : ‖xz 0 (shR s) - xz x z‖ = ‖Q - S‖ := by rw [← L.norm_map, map_sub, e2, e1]; /-> ⊢ ‖Q - P - (S - P)‖ = ‖Q - S‖ -/ simp
  have H : ‖xz 0 0 - xz x z‖ ^ 2 < spD (shm s) ^ 2 ∨ ‖xz 0 (shR s) - xz x z‖ ^ 2 < spD (shm s) ^ 2 := by
    rw [n1, n2, norm_sub_rev P, norm_sub_rev Q]
    --> ⊢ ‖S - P‖ ^ 2 < spD (shm s) ^ 2 ∨ ‖S - Q‖ ^ 2 < spD (shm s) ^ 2
    exact (not_and_or.1 H).imp (fun h => pow_lt_pow_left₀ (not_le.1 h) (norm_nonneg _) two_ne_zero) fun h => pow_lt_pow_left₀ (not_le.1 h) (norm_nonneg _) two_ne_zero
  have B : x ≤ spD (shm s) ∧ -spD (shm s) ≤ z ∧ z ≤ shR s + spD (shm s) := by
    have k {a b : ℝ} (h : a ^ 2 + b ^ 2 < spD (shm s) ^ 2) := And.intro (abs_le_of_sq_le_sq' (a := a) (by linarith [sq_nonneg b]) hD) (abs_le_of_sq_le_sq' (a := b) (by linarith [sq_nonneg a]) hD)
    --> k : ∀ {a b : ℝ}, a ^ 2 + b ^ 2 < spD (shm s) ^ 2 → (-spD (shm s) ≤ a ∧ a ≤ spD (shm s)) ∧ -spD (shm s) ≤ b ∧ b ≤ spD (shm s)
    simp only [xz_sq] at H
    --> H : (0 - x) ^ 2 + (0 - z) ^ 2 < spD (shm s) ^ 2 ∨ (0 - x) ^ 2 + (shR s - z) ^ 2 < spD (shm s) ^ 2
    rcases H with H | H <;> obtain ⟨⟨_, _⟩, _, _⟩ := k H <;> refine ⟨?_, ?_, ?_⟩ <;> linarith
  have b : x ≤ ndx 1 (shroot s) ∧ ndz 0 (shroot s) ≤ z := by
    rcases bx with ⟨a, b, c⟩ | ⟨a, b⟩
    --> a : shR s = 0;  b : 0 ≤ ndx 1 (shroot s);  c : ndz 0 (shroot s) ≤ 0
    · exact ⟨(ax a).1.trans_le b, c.trans (ax a).2⟩
    --> a : spD (shm s) ≤ ndx 1 (shroot s);  b : ndz 0 (shroot s) ≤ -spD (shm s)
    · exact ⟨B.1.trans a, b.trans B.2.1⟩
  have := OQ.move (node_ok F s H _ hn ns ⟨x0.trans hx, b.1⟩ ⟨b.2, B.2.2.trans z1⟩) L P
  --> this : OQ (shk s) (sha s 0) (sha s 1) 2 (L (xz 0 0) + P) (L (xz 0 (shR s)) + P) (L (xz x z) + P) (shE s + gv (uid (sha s 0)) (‖xz 0 0 - xz x z‖ ^ 2) + gv (uid (sha s 1)) (‖xz 0 (shR s) - xz x z‖ ^ 2))
  rw [n1, n2, e1, e2, xz0, map_zero, zero_add, sub_add_cancel, sub_add_cancel] at this
  --> this : OQ (shk s) (sha s 0) (sha s 1) 2 P Q S (shE s + gv (uid (sha s 0)) (‖P - S‖ ^ 2) + gv (uid (sha s 1)) (‖Q - S‖ ^ 2))
  exact this
lemma farbad_ok (F : GF) {a b m s j : ℕ} (ha : a < 4) (hb : b < 4) (h : farbad a b m s j = 0) {P Q S : Space} (d1 : spD m ≤ ‖P - Q‖) (d2 : spD m ≤ ‖P - S‖) :
    OQ kF a b 2 P Q S (farE + gv (uid b) (‖Q - S‖ ^ 2)) := by
  obtain ⟨hK, hs, a0, a1, hR, hj, hk, hE⟩ := bad_iff.1 h
  --> hK : 0 < spK m;  hs : s < shn;  a0 : sha s 0 = b;  a1 : sha s 1 = 3;  hR : shR s = 0
  --> hj : jbad j a 3 3 3 0 0 0 (shk s) = 0;  hk : shk s + spk m a b 2 ≤ kF
  --> hE : jcost j + shE s + spc m a b 2 ≤ farE
  have := sheet_ok F hs (P := Q) (Q := Q) (by simp [hR]) S
  --> this : Good s Q Q S
  rw [Good, a0, a1, show uid 3 = 3 from rfl, gv3 F.R] at this
  --> this : OQ (shk s) b 3 2 Q Q S (shE s + gv (uid b) (‖Q - S‖ ^ 2) + 0)
  refine (split_ok F.R F.A ha hb (by norm_num) (d := spd m) hK (jbad_two F hj (P := P) (Q := P) (by simp)) this.s23 d1 d2).mono hk ?_
  --> ⊢ jcost j + (shE s + gv (uid b) (‖Q - S‖ ^ 2) + 0) + (tailc a (spK m) (spd m) + tailc b (spK m) (spD m - spd m - π / 2 / spK m) + tailc 2 (spK m) (spD m - spd m - π / 2 / spK m)) ≤ farE + gv (uid b) (‖Q - S‖ ^ 2)
  simp only [spc, spc0, spc1] at hE; /-> hE : jcost j + shE s + (tailc a (spK m) (spd m) + tailc b (spK m) (spD m - spd m - π / 2 / spK m) + tailc 2 (spK m) (spD m - spd m - π / 2 / spK m)) ≤ farE -/ linarith
theorem far_ok (F : GF) {P Q : Space} (h0 : 0 ≤ spD (fari 0 0)) (h1 : 0 ≤ spD (fari 1 0)) (h : spD (fari 0 0) + spD (fari 1 0) ≤ ‖P - Q‖) (S : Space) :
    OQ kF 0 1 2 P Q S (farE + gv 4 (‖P - S‖ ^ 2) + gv 5 (‖Q - S‖ ^ 2)) := by
  rcases le_total (spD (fari 0 0)) ‖P - S‖ with k | k
  --> k : spD (fari 0 0) ≤ ‖P - S‖
  · exact (farbad_ok F (by norm_num) (by norm_num) F.G.2.2.2.1.1 (by linarith) k).mono le_rfl (add_le_add (le_add_of_nonneg_right (gv_nn ..)) le_rfl)
  --> k : ‖P - S‖ ≤ spD (fari 0 0)
  · exact (farbad_ok F (by norm_num) (by norm_num) F.G.2.2.2.1.2 (by linarith [norm_sub_rev P Q])
      (by linarith [norm_sub_le_norm_sub_add_norm_sub P S Q, norm_sub_rev S Q])).s12.mono le_rfl (le_add_of_nonneg_right (gv_nn ..))
end LB
end
end

-- Module ManyQ
section
noncomputable section
namespace LB
open QM QM.Fock MeasureTheory Finset Real Numerics Filter Topology
set_option maxHeartbeats 200000

def un (ξ : Space → Fn) : Config 2 → ℝ := fun y => ξ (y 0) (y 1)
lemma int_un {ξ : Space → Fn} (h : Integrable (un ξ)) : ∫ y, un ξ y = ∫ x, ∫ y, ξ x y := by
  have m := volume_preserving_finTwoArrow Space
  --> m : MeasurePreserving (⇑MeasurableEquiv.finTwoArrow) volume volume
  have i : Integrable (fun p : Space × Space => ξ p.1 p.2) := (m.integrable_comp_emb (MeasurableEquiv.measurableEmbedding _)).1 h
  exact (m.integral_comp' fun p => ξ p.1 p.2).trans (integral_prod _ i)
lemma rapid_bdd {E : Type} [NormedAddCommGroup E] [NormedSpace ℝ E] [MeasurableSpace E] {f : E → ℝ} (h : Rapid f) : ∃ M, ∀ x, |f x| ≤ M := by simpa using h.decay 0
lemma dom_int {X : Type} [MeasureSpace X] {f : ℕ → X → ℝ} {g D w : X → ℝ} {M : ℝ} (hD : Integrable D) (hm : ∀ n, Measurable (f n)) (hb : ∀ n x, |f n x| ≤ D x)
    (hl : ∀ x, Tendsto (f · x) atTop (𝓝 (g x))) (hw : Measurable w) (hM : ∀ x, |w x| ≤ M) :
    Tendsto (fun n => ∫ x, f n x * w x) atTop (𝓝 (∫ x, g x * w x)) ∧ ∀ n, |∫ x, f n x * w x| ≤ (∫ x, D x) * M := by
  have b (n x) : ‖f n x * w x‖ ≤ D x * M := (norm_mul _ _).trans_le (mul_le_mul (hb n x) (hM x) (abs_nonneg _) ((abs_nonneg _).trans (hb n x)))
  exact ⟨tendsto_integral_of_dominated_convergence _ (fun n => ((hm n).mul hw).aestronglyMeasurable) (hD.mul_const M) (fun n => .of_forall (b n)) (.of_forall fun x => (hl x).mul_const _),
    fun n => (norm_integral_le_of_norm_le (hD.mul_const M) (.of_forall (b n))).trans (integral_mul_const ..).le⟩
lemma dom_rdm {X Y : Type} [MeasureSpace X] [MeasureSpace Y] [SFinite (volume : Measure X)] {f : ℕ → X → ℝ} {g D : X → ℝ} {ψ : Y → ℝ} (hD : Integrable D) (bD : ∃ M, ∀ x, |D x| ≤ M)
    (hm : ∀ n, Measurable (f n)) (hb : ∀ n x, |f n x| ≤ D x) (hl : ∀ x, Tendsto (f · x) atTop (𝓝 (g x))) (mψ : Measurable ψ) (iψ : Integrable ψ) (bψ : ∃ M, ∀ x, |ψ x| ≤ M)
    (G : Y → X) (hG : Measurable G) (P : Y → X → Y) (hP : Measurable fun p : Y × X => P p.1 p.2) :
    Tendsto (fun n => ∫ x, f n (G x) * ψ x * ∫ y, f n y * ψ (P x y)) atTop (𝓝 (∫ x, g (G x) * ψ x * ∫ y, g y * ψ (P x y))) := by
  obtain ⟨M, hM⟩ := bψ; obtain ⟨B, hB⟩ := bD
  --> M : ℝ;  hM : ∀ (x : Y), |ψ x| ≤ M;  B : ℝ;  hB : ∀ (x : X), |D x| ≤ B
  have I (x : Y) := dom_int (w := fun y => ψ (P x y)) hD hm hb hl (mψ.comp (hP.comp measurable_prodMk_left)) fun _ => hM _
  --> I : ∀ (x : Y), Tendsto (fun n => ∫ (x_1 : X), f n x_1 * ψ (P x x_1)) atTop (𝓝 (∫ (x_1 : X), g x_1 * ψ (P x x_1))) ∧ ∀ (n : ℕ), |∫ (x_1 : X), f n x_1 * ψ (P x x_1)| ≤ (∫ (x : X), D x) * M
  refine tendsto_integral_of_dominated_convergence (fun x => B * |ψ x| * ((∫ x, D x) * M)) (fun n => ?_) ((iψ.abs.const_mul _).mul_const _) (fun n => .of_forall fun x => ?_)
    (.of_forall fun x => ((hl _).mul_const _).mul (I x).1)
  --> n : ℕ  ⊢ AEStronglyMeasurable (fun x => f n (G x) * ψ x * ∫ (y : X), f n y * ψ (P x y)) volume
  · exact ((((hm n).comp hG).mul mψ).mul (((hm n).comp measurable_snd).mul (mψ.comp hP)).stronglyMeasurable.integral_prod_right'.measurable).aestronglyMeasurable
  --> n : ℕ;  x : Y
  --> ⊢ ‖f n (G x) * ψ x * ∫ (y : X), f n y * ψ (P x y)‖ ≤ B * |ψ x| * ((∫ (x : X), D x) * M)
  · have h := (hb n (G x)).trans ((le_abs_self _).trans (hB _)); have := (abs_nonneg _).trans h
    --> h : |f n (G x)| ≤ B;  this : 0 ≤ B
    rw [norm_eq_abs, abs_mul, abs_mul]; /-> ⊢ |f n (G x)| * |ψ x| * |∫ (y : X), f n y * ψ (P x y)| ≤ B * |ψ x| * ((∫ (x : X), D x) * M) -/ exact mul_le_mul (by gcongr) ((I x).2 n) (abs_nonneg _) (by positivity)

def FR (p : Fn → Prop) (ξ : Space → Fn) : Prop := ∃ (ι : Type) (_ : Fintype ι) (f g : ι → Fn), (∀ a, p (f a)) ∧ (∀ a, p (g a)) ∧ ∀ x y, ξ x y = ∑ a, f a x * g a y
section
variable {p q r : Fn → Prop} {ξ ζ : Space → Fn}
lemma FR.one {f g : Fn} (hf : p f) (hg : p g) : FR p fun x y => f x * g y := ⟨Unit, inferInstance, fun _ => f, fun _ => g, fun _ => hf, fun _ => hg, by simp⟩
lemma FR.congr (h : FR p ξ) (e : ∀ x y, ξ x y = ζ x y) : FR p ζ := by rwa [← funext₂ e]
lemma FR.add (h : FR p ξ) (k : FR p ζ) : FR p fun x y => ξ x y + ζ x y := by
  obtain ⟨ι, _, f, g, a, b, c⟩ := h; obtain ⟨κ, _, f', g', a', b', c'⟩ := k
  --> ι : Type;  w✝¹ : Fintype ι;  f g : ι → Space → ℝ;  a : ∀ (a : ι), p (f a);  b : ∀ (a : ι), p (g a)
  --> c : ∀ (x y : Space), ξ x y = ∑ a, f a x * g a y;  κ : Type;  w✝ : Fintype κ;  f' g' : κ → Space → ℝ
  --> a' : ∀ (a : κ), p (f' a);  b' : ∀ (a : κ), p (g' a)
  --> c' : ∀ (x y : Space), ζ x y = ∑ a, f' a x * g' a y
  exact ⟨ι ⊕ κ, inferInstance, Sum.elim f f', Sum.elim g g', Sum.rec a a', Sum.rec b b', by simp [c, c']⟩
lemma FR.mul (h : FR p ξ) (k : FR q ζ) (m : ∀ f g, p f → q g → r fun x => f x * g x) : FR r fun x y => ξ x y * ζ x y := by
  obtain ⟨ι, _, f, g, a, b, c⟩ := h; obtain ⟨κ, _, f', g', a', b', c'⟩ := k
  --> ι : Type;  w✝¹ : Fintype ι;  f g : ι → Space → ℝ;  a : ∀ (a : ι), p (f a);  b : ∀ (a : ι), p (g a)
  --> c : ∀ (x y : Space), ξ x y = ∑ a, f a x * g a y;  κ : Type;  w✝ : Fintype κ;  f' g' : κ → Space → ℝ
  --> a' : ∀ (a : κ), q (f' a);  b' : ∀ (a : κ), q (g' a)
  --> c' : ∀ (x y : Space), ζ x y = ∑ a, f' a x * g' a y
  refine ⟨ι × κ, inferInstance, fun i x => f i.1 x * f' i.2 x, fun i x => g i.1 x * g' i.2 x, fun i => m _ _ (a _) (a' _), fun i => m _ _ (b _) (b' _), fun x y => ?_⟩
  --> x y : Space
  --> ⊢ (fun x y => ξ x y * ζ x y) x y = ∑ a, (fun i x => f i.1 x * f' i.2 x) a x * (fun i x => g i.1 x * g' i.2 x) a y
  simp only [c, c', Fintype.sum_prod_type, sum_mul_sum]; /-> ⊢ ∑ i, ∑ j, f i x * g i y * (f' j x * g' j y) = ∑ x_1, ∑ x_2, f x_1 x * f' x_2 x * (g x_1 y * g' x_2 y) -/ exact sum_congr rfl fun _ _ => sum_congr rfl fun _ _ => by ring
lemma FR.sum {ξ : ℕ → Space → Fn} (h : ∀ i, FR p (ξ i)) (n : ℕ) : FR p fun x y => ∑ i ∈ range n, ξ i x y := by
  induction n with
  --> ⊢ FR p fun x y => ∑ i ∈ range 0, ξ i x y
  | zero => exact ⟨Empty, inferInstance, nofun, nofun, nofun, nofun, by simp⟩
  --> ih : FR p fun x y => ∑ i ∈ range n, ξ i x y  ⊢ FR p fun x y => ∑ i ∈ range (n + 1), ξ i x y
  | succ n ih => simpa only [sum_range_succ] using ih.add (h n)
lemma FR.pow (h : FR Slow ξ) (n : ℕ) : FR Slow fun x y => ξ x y ^ n := by
  induction n with
  --> ⊢ FR Slow fun x y => ξ x y ^ 0
  | zero => exact (FR.one (p := Slow) (f := fun _ => 1) (g := fun _ => 1) (by fun_prop) (by fun_prop)).congr (by simp)
  --> ih : FR Slow fun x y => ξ x y ^ n  ⊢ FR Slow fun x y => ξ x y ^ (n + 1)
  | succ n ih => exact ih.mul h fun f g a b => by fun_prop
lemma FR.meas (h : FR Rapid ξ) : Measurable fun p : Space × Space => ξ p.1 p.2 := by
  obtain ⟨ι, _, f, g, a, b, c⟩ := h; simp only [c]
  --> ι : Type;  w✝ : Fintype ι;  f g : ι → Space → ℝ;  a : ∀ (a : ι), Rapid (f a)
  --> b : ∀ (a : ι), Rapid (g a);  c : ∀ (x y : Space), ξ x y = ∑ a, f a x * g a y
  --> ⊢ Measurable fun p => ∑ a, f a p.1 * g a p.2
  exact Finset.measurable_sum _ fun i _ => ((a i).measurable.comp measurable_fst).mul ((b i).measurable.comp measurable_snd)
end

variable {ψ : Config 10 → ℝ} {φ : Fn} {ξ : Space → Fn}
def SP (F : Fin 10 → Fin 10 → ℝ) : ℝ := ∑ i with spin 5 i = 0, ∑ j with spin 5 j = 1 ∧ j ≠ i, F i j
def PF (ψ : Config 10 → ℝ) (ξ : Space → Fn) : ℝ := SP fun i j => rdm₂ ψ i j (un ξ) (un ξ)
def act (ξ : Space → Fn) (φ : Fn) : Fn := fun x => ∫ y, ξ x y * φ y
def Qc (ψ : Config 10 → ℝ) (φ : Fn) (ξ : Space → Fn) : Prop :=
  spinRdm₁ 5 ψ 0 (act ξ φ) (act ξ φ) + spinRdm₁ 5 ψ 1 (act (fun x y => ξ y x) φ) (act (fun x y => ξ y x) φ) - ∫ y, un ξ y ^ 2 ≤ PF ψ ξ
lemma ip_sum {ι : Type} [Fintype ι] {X : Type} [MeasureSpace X] (c : ι → ℝ) {g : ι → X → ℝ} {u : X → ℝ} (h : ∀ a, Integrable fun x => g a x * u x) :
    ∫ x, (∑ a, c a * g a x) * u x = ∑ a, c a * ∫ x, g a x * u x := by
  simp only [sum_mul, mul_assoc]; rw [integral_finset_sum _ fun a _ => (h a).const_mul _]; /-> ⊢ ∑ i, ∫ (a : X), c i * (g i a * u a) = ∑ a, c a * ∫ (x : X), g a x * u x -/ simp only [integral_const_mul]
lemma lift_ip (hψ : Rapid ψ) (i : Fin 10) {f g : Fn} (hf : Rapid f) (hg : Rapid g) : (Slice.one i).Lifts ψ (fun u => ip f u * ip g u) (rdm₁ ψ i f g) := by
  rw [← Slice.one_rdm]; /-> ⊢ (Slice.one i).Lifts ψ (fun u => ip f u * ip g u) ((Slice.one i).rdm ψ f g) -/ apply Slice.lifts_overlaps <;> first | exact hψ | fun_prop
lemma lift_ip2 (hψ : Rapid ψ) {i j : Fin 10} (h : Function.Injective ![i, j]) {f g : Config 2 → ℝ} (hf : Rapid f) (hg : Rapid g) :
    (Slice.several ![i, j] h).Lifts ψ (fun u => (∫ y, f y * u y) * ∫ y, g y * u y) (rdm₂ ψ i j f g) := by
  rw [← Slice.pair_rdm (h := h)]; /-> ⊢ (Slice.several ![i, j] h).Lifts ψ … ((Slice.several ![i, j] h).rdm ψ f g) -/ apply Slice.lifts_overlaps <;> first | exact hψ | fun_prop
lemma le1 (hψ : Test ψ) {i : Fin 10} {q r : Fn → ℝ} {Q R : ℝ} (a : (Slice.one i).Lifts ψ q Q) (b : (Slice.one i).Lifts ψ r R) (h : ∀ u, Test u → q u ≤ r u) : Q ≤ R :=
  a.le b fun x => h _ (by apply Slice.test; /-> ⊢ Test ψ -/ exact hψ)
lemma le2 (hψ : Test ψ) {s : Slice (Config 2) (Config 10)} {q r : (Config 2 → ℝ) → ℝ} {Q R : ℝ} (a : s.Lifts ψ q Q) (b : s.Lifts ψ r R) (h : ∀ u, Test u → q u ≤ r u) : Q ≤ R :=
  a.le b fun x => h _ (by apply Slice.test; exact hψ)
lemma act_le (hψ : Test ψ) (hφ : Rapid φ) (n : ip φ φ ≤ 1) {ι : Type} [Fintype ι] {f g : ι → Fn} (hf : ∀ a, Rapid (f a)) (hg : ∀ a, Rapid (g a))
    (e : ∀ x y, ξ x y = ∑ a, f a x * g a y) (s : ℕ) : spinRdm₁ 5 ψ s (act ξ φ) (act ξ φ) ≤ ∑ a, ∑ b, ip (g a) (g b) * spinRdm₁ 5 ψ s (f b) (f a) := by
  have rψ : Rapid ψ := by fun_prop
  have : act ξ φ = fun x => ∑ a, ip (g a) φ * f a x := by
    ext x; simp only [act, e]; rw [ip_sum _ fun a => by have := hg a; fun_prop]; /-> x : Space  ⊢ ∑ a, f a x * ∫ (x : Space), g a x * φ x = ∑ a, ip (g a) φ * f a x -/ exact sum_congr rfl fun _ _ => mul_comm ..
  simp only [this, spinRdm₁, mul_sum]; rw [sum_congr rfl fun a _ => sum_comm (s := (univ : Finset ι)), sum_comm]
  --> ⊢ (∑ x with spin 5 x = s, rdm₁ ψ x (fun x => ∑ a, ip (g a) φ * f a x) fun x => ∑ a, ip (g a) φ * f a x) ≤ ∑ y with spin 5 y = s, ∑ x, ∑ x_1, ip (g x) (g x_1) * rdm₁ ψ y (f x_1) (f x)
  refine sum_le_sum fun i _ => ?_
  --> i : Fin 10;  x✝ : i ∈ {i | spin 5 i = s}
  --> ⊢ (rdm₁ ψ i (fun x => ∑ a, ip (g a) φ * f a x) fun x => ∑ a, ip (g a) φ * f a x) ≤ ∑ x, ∑ x_1, ip (g x) (g x_1) * rdm₁ ψ i (f x_1) (f x)
  have R : Rapid fun x => ∑ a, ip (g a) φ * f a x := by fun_prop
  refine le1 hψ (lift_ip rψ i R R) (.sum _ fun a _ => .sum _ fun b _ => (lift_ip rψ i (hf b) (hf a)).const_mul _) fun u hu => ?_
  --> u : Space → ℝ;  hu : Test u
  --> ⊢ ip (fun x => ∑ a, ip (g a) φ * f a x) u * ip (fun x => ∑ a, ip (g a) φ * f a x) u ≤ ∑ a, ∑ a_1, ip (g a) (g a_1) * (ip (f a_1) u * ip (f a) u)
  obtain ⟨v, hv⟩ : ∃ v : Fn, v = fun x => ∑ a, ip (f a) u * g a x := ⟨_, rfl⟩
  have rv : Rapid v := by rw [hv]; /-> ⊢ Rapid fun x => ∑ a, ip (f a) u * g a x -/ fun_prop
  have V (w) (hw : Rapid w) : ip v w = ∑ a, ip (f a) u * ip (g a) w := by rw [hv]; /-> ⊢ ip (fun x => ∑ a, ip (f a) u * g a x) w = ∑ a, ip (f a) u * ip (g a) w -/ exact ip_sum _ fun a => by have := hg a; /-> a : ι;  this : Rapid (g a)  ⊢ Integrable (fun x => g a x * w x) volume -/ fun_prop
  have e1 : ip (fun x => ∑ a, ip (g a) φ * f a x) u = ip v φ := by
    rw [V _ hφ]; /-> ⊢ ip (fun x => ∑ a, ip (g a) φ * f a x) u = ∑ a, ip (f a) u * ip (g a) φ -/ exact (ip_sum _ fun a => by have := hf a; fun_prop).trans (sum_congr rfl fun _ _ => mul_comm ..)
  have e2 : ∑ a, ∑ b, ip (g a) (g b) * (ip (f b) u * ip (f a) u) = ip v v := by
    rw [V _ rv]; refine sum_congr rfl fun a _ => ?_
    --> a : ι;  x✝ : a ∈ univ  ⊢ ∑ b, ip (g a) (g b) * (ip (f b) u * ip (f a) u) = ip (f a) u * ip (g a) v
    rw [ip_comm _ v, V _ (hg a), mul_sum]; /-> ⊢ ∑ b, ip (g a) (g b) * (ip (f b) u * ip (f a) u) = ∑ i, ip (f a) u * (ip (f i) u * ip (g i) (g a)) -/ exact sum_congr rfl fun b _ => by rw [ip_comm (g b)]; /-> b : ι;  x✝ : b ∈ univ  ⊢ ip (g a) (g b) * (ip (f b) u * ip (f a) u) = ip (f a) u * (ip (f b) u * ip (g a) (g b)) -/ ring
  rw [e1, e2]
  --> ⊢ ip v φ * ip v φ ≤ ip v v
  have (t : ℝ) : 2 * t * ip v φ ≤ ip v v + t ^ 2 * ip φ φ := by
    unfold ip; rw [← integral_const_mul, ← integral_const_mul, ← integral_add (by fun_prop) (by fun_prop)]
    --> ⊢ ∫ (a : Space), 2 * t * (v a * φ a) ≤ ∫ (a : Space), v a * v a + t ^ 2 * (φ a * φ a)
    exact integral_mono (by fun_prop) (by fun_prop) fun x => by dsimp only; /-> x : Space  ⊢ 2 * t * (v x * φ x) ≤ v x * v x + t ^ 2 * (φ x * φ x) -/ nlinarith [sq_nonneg (v x - t * φ x)]
  nlinarith [this (ip v φ), mul_le_mul_of_nonneg_left n (sq_nonneg (ip v φ))]
lemma cre2 (s : ℕ) {f g : Fn} (hf : Rapid f) (hg : Rapid g) (A B : Fock) :
    inner ℝ (create s f A) (create s g B) = ip f g * inner ℝ A B - inner ℝ (destroy s g A) (destroy s f B) := by
  rw [inner_create, destroy_create (hf := hf) (hg := hg), if_pos rfl, inner_sub_right, real_inner_smul_right, inner_destroy]; rfl
lemma Qc_fin (hψ : Test ψ) (hP : Pauli 5 ψ) (h1 : ∫ x, ψ x ^ 2 = 1) (hφ : Rapid φ) (n : ip φ φ ≤ 1) (h : FR Rapid ξ) : Qc ψ φ ξ := by
  obtain ⟨ι, _, f, g, hf, hg, e⟩ := h
  --> ι : Type;  w✝ : Fintype ι;  f g : ι → Space → ℝ;  hf : ∀ (a : ι), Rapid (f a)
  --> hg : ∀ (a : ι), Rapid (g a);  e : ∀ (x y : Space), ξ x y = ∑ a, f a x * g a y
  have rψ : Rapid ψ := by fun_prop
  have a1 := act_le hψ hφ n hf hg e 0
  --> a1 : spinRdm₁ 5 ψ 0 (act ξ φ) (act ξ φ) ≤ ∑ a, ∑ b, ip (g a) (g b) * spinRdm₁ 5 ψ 0 (f b) (f a)
  have a2 := act_le (ξ := fun x y => ξ y x) hψ hφ n hg hf (fun x y => by simp only [e, mul_comm]) 1
  --> a2 : spinRdm₁ 5 ψ 1 (act (fun x y => ξ y x) φ) (act (fun x y => ξ y x) φ) ≤ ∑ a, ∑ b, ip (f a) (f b) * spinRdm₁ 5 ψ 1 (g b) (g a)
  have R (a) := (hf a).pair (hg a)
  --> R : ∀ (a : ι), Rapid fun x => f a (x 0) * g a (x 1)
  have eu : un ξ = fun y => ∑ a, f a (y 0) * g a (y 1) := funext fun _ => e ..
  have Ru : Rapid (un ξ) := by rw [eu]; /-> ⊢ Rapid fun y => ∑ a, f a (y 0) * g a (y 1) -/ first | exact Rapid.sum _ fun a _ => R a | exact Rapid.sum fun a _ => R a | fun_prop
  have a3 : ∫ y, un ξ y ^ 2 = ∑ a, ∑ b, ip (f a) (f b) * ip (g a) (g b) := by
    have I (a b) : Integrable (un fun x y => (f a x * f b x) * (g a y * g b y)) :=
      (((hf a).mul_slow (hf b).slow).pair ((hg a).mul_slow (hg b).slow)).integrable
    trans ∫ y, ∑ a, ∑ b, un (fun x y => (f a x * f b x) * (g a y * g b y)) y
    --> ⊢ ∫ (y : Config 2), un ξ y ^ 2 = ∫ (y : Config 2), ∑ a, ∑ b, un (fun x y => f a x * f b x * (g a y * g b y)) y
    · congr 1; ext y; simp only [un, e, sq, sum_mul_sum]; /-> y : Config 2  ⊢ ∑ i, ∑ j, f i (y 0) * g i (y 1) * (f j (y 0) * g j (y 1)) = ∑ a, ∑ b, f a (y 0) * f b (y 0) * (g a (y 1) * g b (y 1)) -/ exact sum_congr rfl fun _ _ => sum_congr rfl fun _ _ => by ring
    --> ⊢ ∫ (y : Config 2), ∑ a, ∑ b, un (fun x y => f a x * f b x * (g a y * g b y)) y = …
    rw [integral_finset_sum _ fun a _ => integrable_finset_sum _ fun b _ => I a b]; refine sum_congr rfl fun a _ => ?_
    --> a : ι;  x✝ : a ∈ univ
    --> ⊢ ∫ (a_1 : Config 2), ∑ i, un (fun x y => f a x * f i x * (g a y * g i y)) a_1 = …
    rw [integral_finset_sum _ fun b _ => I a b]; refine sum_congr rfl fun b _ => ?_
    --> b : ι;  x✝ : b ∈ univ
    --> ⊢ ∫ (a_1 : Config 2), un (fun x y => f a x * f b x * (g a y * g b y)) a_1 = ip (f a) (f b) * ip (g a) (g b)
    rw [int_un (I a b)]; /-> ⊢ ∫ (x : Space) (y : Space), f a x * f b x * (g a y * g b y) = ip (f a) (f b) * ip (g a) (g b) -/ simp only [integral_const_mul, integral_mul_const, ip]
  have a4 : ∑ a, ∑ b, spinRdm₂ 5 ψ 0 1 (f b) (g b) (f a) (g a) ≤ PF ψ ξ := by
    simp only [spinRdm₂, PF, SP]; rw [← Fintype.sum_prod_type', sum_comm]; refine sum_le_sum fun i _ => ?_
    --> i : Fin 10;  x✝ : i ∈ {i | spin 5 i = 0}
    --> ⊢ (∑ x, ∑ j with spin 5 j = 1 ∧ j ≠ i, rdm₂ ψ i j (fun y => f x.2 (y 0) * g x.2 (y 1)) fun y => f x.1 (y 0) * g x.1 (y 1)) ≤ ∑ x with spin 5 x = 1 ∧ x ≠ i, rdm₂ ψ i x (un ξ) (un ξ)
    rw [sum_comm]; refine sum_le_sum fun j hj => ?_
    --> j : Fin 10;  hj : j ∈ {j | spin 5 j = 1 ∧ j ≠ i}  ⊢ (∑ x, …) ≤ rdm₂ ψ i j (un ξ) (un ξ)
    have inj := Slice.injective_pair (mem_filter.1 hj).2.2.symm
    --> inj : Function.Injective ![i, j]
    refine le2 hψ (.sum _ fun (a : ι × ι) _ => lift_ip2 rψ inj (R a.2) (R a.1)) (lift_ip2 rψ inj Ru Ru) fun u hu => ?_
    --> u : Config 2 → ℝ;  hu : Test u
    --> ⊢ ∑ a, (∫ (y : Config 2), f a.2 (y 0) * g a.2 (y 1) * u y) * ∫ (y : Config 2), f a.1 (y 0) * g a.1 (y 1) * u y ≤ (∫ (y : Config 2), un ξ y * u y) * ∫ (y : Config 2), un ξ y * u y
    have su : Slow u := by fun_prop
    have : ∫ y, un ξ y * u y = ∑ a, ∫ y : Config 2, f a (y 0) * g a (y 1) * u y := by
      simp only [eu, sum_mul]; /-> ⊢ ∫ (y : Config 2), ∑ i, f i (y 0) * g i (y 1) * u y = ∑ a, ∫ (y : Config 2), f a (y 0) * g a (y 1) * u y -/ exact integral_finset_sum _ fun a _ => ((R a).mul_slow su).integrable
    rw [this, sum_mul_sum, Fintype.sum_prod_type_right]
  have K (a b) : inner ℝ (create 0 (f a) (create 1 (g a) (embed 5 ψ))) (create 0 (f b) (create 1 (g b) (embed 5 ψ))) = ip (f a) (f b) * ip (g a) (g b) -
      ip (f a) (f b) * spinRdm₁ 5 ψ 1 (g b) (g a) - ip (g a) (g b) * spinRdm₁ 5 ψ 0 (f b) (f a) + spinRdm₂ 5 ψ 0 1 (f b) (g b) (f a) (g a) := by
    have D (a b) : destroy 0 (f a) (create 1 (g b) (embed 5 ψ)) = -create 1 (g b) (destroy 0 (f a) (embed 5 ψ)) := by
      rw [destroy_create (hf := hf a) (hg := hg b)]; /-> ⊢ (if 0 = 1 then ∫ (y : Space), f a y * g b y else 0) • embed 5 ψ - … = -(create 1 (g b)) ((destroy 0 (f a)) (embed 5 ψ)) -/ simp
    rw [cre2 _ (hf a) (hf b), D, D, inner_neg_neg, cre2 _ (hg a) (hg b), cre2 _ (hg a) (hg b), inner_embed hP rψ rψ,
      inner_destroy₂ (hP := hP) (hψ := rψ) (hf := hf b) (hf' := hg b) (hg := hf a) (hg' := hg a), inner_destroy₁ (hP := hP) (hψ := rψ) (hf := hf b) (hg := hf a),
      inner_destroy₁ (hP := hP) (hψ := rψ) (hf := hg b) (hg := hg a)]
    --> ⊢ ip (f a) (f b) * ((ip (g a) (g b) * ∫ (x : Config 10), ψ x * ψ x) - spinRdm₁ 5 ψ 1 (g b) (g a)) - (… - …) = ip (f a) (f b) * ip (g a) (g b) - ip (f a) (f b) * spinRdm₁ 5 ψ 1 (g b) (g a) - ip (g a) (g b) * spinRdm₁ 5 ψ 0 (f b) (f a) + spinRdm₂ 5 ψ 0 1 (f b) (g b) (f a) (g a)
    simp only [← sq, h1]; /-> ⊢ ip (f a) (f b) * (ip (g a) (g b) * 1 - spinRdm₁ 5 ψ 1 (g b) (g a)) - … = … -/ ring
  have := real_inner_self_nonneg (x := ∑ a, create 0 (f a) (create 1 (g a) (embed 5 ψ)))
  --> this : 0 ≤ inner ℝ (∑ a, (create 0 (f a)) ((create 1 (g a)) (embed 5 ψ))) (∑ a, (create 0 (f a)) ((create 1 (g a)) (embed 5 ψ)))
  rw [sum_inner] at this; simp only [inner_sum, K, sum_add_distrib, sum_sub_distrib] at this
  --> this : 0 ≤ ∑ x, ∑ x_1, ip (f x) (f x_1) * ip (g x) (g x_1) - ∑ x, ∑ x_1, ip (f x) (f x_1) * spinRdm₁ 5 ψ 1 (g x_1) (g x) - ∑ x, ∑ x_1, ip (g x) (g x_1) * spinRdm₁ 5 ψ 0 (f x_1) (f x) + ∑ x, ∑ x_1, spinRdm₂ 5 ψ 0 1 (f x_1) (g x_1) (f x) (g x)
  unfold Qc; /-> ⊢ spinRdm₁ 5 ψ 0 (act ξ φ) (act ξ φ) + spinRdm₁ 5 ψ 1 (act (fun x y => ξ y x) φ) (act (fun x y => ξ y x) φ) - ∫ (y : Config 2), un ξ y ^ 2 ≤ PF ψ ξ -/ linarith
lemma PF_le (hψ : Test ψ) (hP : Pauli 5 ψ) (hφ : Rapid φ) (n : ip φ φ ≤ 1) : 2 * PF ψ (fun x y => φ x * φ y) ≤ spinRdm₁ 5 ψ 0 φ φ + spinRdm₁ 5 ψ 1 φ φ := by
  have rψ : Rapid ψ := by fun_prop
  have B (s) (A : Fock) : inner ℝ (destroy s φ A) (destroy s φ A) ≤ inner ℝ A A := by
    have := real_inner_self_nonneg (x := create s φ A); rw [cre2 _ hφ hφ] at this
    --> this : 0 ≤ ip φ φ * inner ℝ A A - inner ℝ ((destroy s φ) A) ((destroy s φ) A)
    linarith [mul_le_mul_of_nonneg_right n (real_inner_self_nonneg (x := A))]
  have a := B 1 (destroy 0 φ (embed 5 ψ)); have b := B 0 (destroy 1 φ (embed 5 ψ))
  --> a : inner ℝ ((destroy 1 φ) ((destroy 0 φ) (embed 5 ψ))) ((destroy 1 φ) ((destroy 0 φ) (embed 5 ψ))) ≤ inner ℝ ((destroy 0 φ) (embed 5 ψ)) ((destroy 0 φ) (embed 5 ψ))
  --> b : inner ℝ ((destroy 0 φ) ((destroy 1 φ) (embed 5 ψ))) ((destroy 0 φ) ((destroy 1 φ) (embed 5 ψ))) ≤ inner ℝ ((destroy 1 φ) (embed 5 ψ)) ((destroy 1 φ) (embed 5 ψ))
  rw [destroy_destroy, inner_neg_neg] at b
  --> b : inner ℝ ((destroy 1 φ) ((destroy 0 φ) (embed 5 ψ))) ((destroy 1 φ) ((destroy 0 φ) (embed 5 ψ))) ≤ …
  rw [inner_destroy₂ (hP := hP) (hψ := rψ) (hf := hφ) (hf' := hφ) (hg := hφ) (hg' := hφ), inner_destroy₁ (hP := hP) (hψ := rψ) (hf := hφ) (hg := hφ)] at a b
  --> a : spinRdm₂ 5 ψ 0 1 φ φ φ φ ≤ spinRdm₁ 5 ψ 0 φ φ;  b : spinRdm₂ 5 ψ 0 1 φ φ φ φ ≤ spinRdm₁ 5 ψ 1 φ φ
  rw [two_mul]; /-> ⊢ ((PF ψ fun x y => φ x * φ y) + PF ψ fun x y => φ x * φ y) ≤ spinRdm₁ 5 ψ 0 φ φ + spinRdm₁ 5 ψ 1 φ φ -/ exact add_le_add a b
lemma Qc_lim (hψ : Test ψ) (hφ : Rapid φ) {ζ : ℕ → Space → Fn} {p : Fn} (hp : Rapid p) (hQ : ∀ n, Qc ψ φ (ζ n)) (hm : ∀ n, Measurable fun p : Space × Space => ζ n p.1 p.2)
    (hb : ∀ n x y, |ζ n x y| ≤ p x * p y) (hl : ∀ x y, Tendsto (ζ · x y) atTop (𝓝 (ξ x y))) : Qc ψ φ ξ := by
  have rψ : Rapid ψ := by fun_prop
  obtain ⟨M, hM⟩ := rapid_bdd hφ
  --> M : ℝ;  hM : ∀ (x : Space), |φ x| ≤ M
  have A (s) (ζ : ℕ → Space → Fn) (ξ : Space → Fn) (hm : ∀ n, Measurable fun p : Space × Space => ζ n p.1 p.2) (hb : ∀ n x y, |ζ n x y| ≤ p x * p y)
      (hl : ∀ x y, Tendsto (ζ · x y) atTop (𝓝 (ξ x y))) : Tendsto (fun n => spinRdm₁ 5 ψ s (act (ζ n) φ) (act (ζ n) φ)) atTop (𝓝 (spinRdm₁ 5 ψ s (act ξ φ) (act ξ φ))) := by
    have I (x) := dom_int (f := fun n => ζ n x) (hp.integrable.const_mul (p x)) (fun n => (hm n).comp measurable_prodMk_left) (hb · x) (hl x) hφ.measurable hM
    --> I : ∀ (x : Space), Tendsto (fun n => ∫ (x_1 : Space), ζ n x x_1 * φ x_1) atTop (𝓝 (∫ (x_1 : Space), ξ x x_1 * φ x_1)) ∧ ∀ (n : ℕ), |∫ (x_1 : Space), ζ n x x_1 * φ x_1| ≤ (∫ (x_1 : Space), p x * p x_1) * M
    have R : Rapid fun x => (∫ y, p x * p y) * M := by simp only [integral_const_mul]; /-> ⊢ Rapid fun x => (p x * ∫ (a : Space), p a) * M -/ fun_prop
    exact tendsto_finset_sum _ fun i _ => dom_rdm (f := fun n => act (ζ n) φ) (g := act ξ φ) R.integrable (rapid_bdd R)
      (fun n => ((hm n).mul (hφ.measurable.comp measurable_snd)).stronglyMeasurable.integral_prod_right'.measurable) (fun n x => (I x).2 n) (fun x => (I x).1)
      rψ.measurable rψ.integrable (rapid_bdd rψ) (· i) (measurable_pi_apply i) (fun x y => Function.update x i y) measurable_update'
  have R := hp.pair hp
  --> R : Rapid fun x => p (x 0) * p (x 1)
  have m (n) : Measurable (un (ζ n)) := (hm n).comp (f := fun y : Config 2 => (y 0, y 1)) (by fun_prop)
  refine le_of_tendsto_of_tendsto' (b := atTop) (((A 0 ζ ξ hm hb hl).add (A 1 (fun n x y => ζ n y x) _ (fun n => (hm n).comp measurable_swap)
    (fun n x y => (hb n y x).trans (mul_comm ..).le) fun x y => hl y x)).sub ?_) ?_ hQ
  --> ⊢ Tendsto (fun x => ∫ (y : Config 2), un (ζ x) y ^ 2) atTop (𝓝 (∫ (y : Config 2), un ξ y ^ 2))
  · refine tendsto_integral_of_dominated_convergence _ (fun n => ((m n).pow_const 2).aestronglyMeasurable) (R.mul_slow R.slow).integrable (fun n => .of_forall fun y => ?_)
      (.of_forall fun y => (hl _ _).pow 2)
    --> n : ℕ;  y : Config 2  ⊢ ‖un (ζ n) y ^ 2‖ ≤ p (y 0) * p (y 1) * (p (y 0) * p (y 1))
    rw [sq, norm_mul]; /-> ⊢ ‖un (ζ n) y‖ * ‖un (ζ n) y‖ ≤ p (y 0) * p (y 1) * (p (y 0) * p (y 1)) -/ exact mul_self_le_mul_self (abs_nonneg _) (hb ..)
  --> ⊢ Tendsto (fun x => PF ψ (ζ x)) atTop (𝓝 (PF ψ ξ))
  · simp only [PF, SP, rdm₂]
    --> ⊢ Tendsto (fun x => ∑ i with spin 5 i = 0, ∑ j with spin 5 j = 1 ∧ j ≠ i, ∫ (x_1 : Config 10), un (ζ x) ![x_1 i, x_1 j] * ψ x_1 * ∫ (y : Config 2), un (ζ x) y * ψ (Function.update (Function.update x_1 i (y 0)) j (y 1))) atTop (𝓝 (∑ i with spin 5 i = 0, ∑ j with spin 5 j = 1 ∧ j ≠ i, ∫ (x : Config 10), un ξ ![x i, x j] * ψ x * ∫ (y : Config 2), un ξ y * ψ (Function.update (Function.update x i (y 0)) j (y 1))))
    refine tendsto_finset_sum _ fun i _ => ?_
    --> i : Fin 10;  x✝ : i ∈ {i | spin 5 i = 0}
    --> ⊢ Tendsto (fun x => …) atTop (𝓝 (∑ j with spin 5 j = 1 ∧ j ≠ i, …))
    refine tendsto_finset_sum _ fun j _ => ?_
    --> j : Fin 10;  x✝ : j ∈ {j | spin 5 j = 1 ∧ j ≠ i}
    --> ⊢ Tendsto (fun x => …) atTop (𝓝 (∫ (x : Config 10), …))
    exact dom_rdm (f := fun n => un (ζ n)) (g := un ξ) R.integrable (rapid_bdd R) m (fun n y => hb ..) (fun y => hl ..)
      rψ.measurable rψ.integrable (rapid_bdd rψ) (fun x => ![x i, x j]) (Continuous.measurable (by fun_prop)) (fun x y => Function.update (Function.update x i (y 0)) j (y 1)) (by fun_prop)
lemma Qc_ok (hψ : Test ψ) (hP : Pauli 5 ψ) (h1 : ∫ x, ψ x ^ 2 = 1) (hφ : Rapid φ) (n : ip φ φ ≤ 1) {p : Fn} (hp : Rapid p) (m : ℕ) (c : ℕ → ℝ) {e : ℕ → ℝ} (he : ∀ i, 0 < e i) (z : ℝ) :
    Qc ψ φ fun x y => p x * p y * gsum m c e y x + z * (φ x * φ y) := by
  let k (n : ℕ) (b : ℝ) (x y : Space) : ℝ := ga b 0 x * ga b 0 y * (1 + 2 * b * inner ℝ x y / n) ^ n
  have kf (n) {b} (hb : 0 < b) : FR Slow (k n b) := by
    have o (i : Fin 3) := FR.one (p := Slow) (f := fun x => 2 * b / n * x i) (g := fun x => x i) (by fun_prop) (by fun_prop)
    --> o : ∀ (i : Fin 3), FR Slow fun x y => 2 * b / ↑n * x.ofLp i * y.ofLp i
    refine (FR.one (slow_ga hb.le 0) (slow_ga hb.le 0)).mul (FR.pow ?_ n) fun f g a b => by fun_prop
    --> ⊢ FR Slow fun x y => 1 + 2 * b * inner ℝ x y / ↑n
    refine ((FR.one (p := Slow) (f := fun _ => 1) (g := fun _ => 1) (by fun_prop) (by fun_prop)).add (((o 0).add (o 1)).add (o 2))).congr fun x y => ?_
    --> x y : Space
    --> ⊢ 1 * 1 + (2 * b / ↑n * x.ofLp 0 * y.ofLp 0 + 2 * b / ↑n * x.ofLp 1 * y.ofLp 1 + 2 * b / ↑n * x.ofLp 2 * y.ofLp 2) = 1 + 2 * b * inner ℝ x y / ↑n
    simp [PiLp.inner_apply, Fin.sum_univ_three]; /-> ⊢ … + 2 * b / ↑n * x.ofLp 2 * y.ofLp 2 = 2 * b * (y.ofLp 0 * x.ofLp 0 + y.ofLp 1 * x.ofLp 1 + y.ofLp 2 * x.ofLp 2) / ↑n -/ ring
  have kb (n) {b} (hb : 0 < b) (x y) : |k n b x y| ≤ 1 := by
    have (t : ℝ) : |1 + t / n| ^ n ≤ exp |t| := by
      rcases eq_or_ne n 0 with rfl | h; /-> n : ip φ φ ≤ 1  ⊢ |1 + t / ↑0| ^ 0 ≤ rexp |t| -/ · simp
      --> h : n ≠ 0
      calc _ ≤ exp (|t| / n) ^ n := pow_le_pow_left₀ (abs_nonneg _) ((abs_add_le _ _).trans (by rw [abs_one, abs_div, Nat.abs_cast, add_comm]; exact add_one_le_exp _)) n
        _ = _ := by rw [← exp_nat_mul]; congr 1; /-> ⊢ ↑n * (|t| / ↑n) = |t| -/ field_simp
    simp only [k, ga, sub_zero, ← exp_add]; rw [abs_mul, abs_exp, abs_pow]
    --> ⊢ rexp (-b * ‖x‖ ^ 2 + -b * ‖y‖ ^ 2) * |1 + 2 * b * inner ℝ x y / ↑n| ^ n ≤ 1
    refine (mul_le_mul_of_nonneg_left (this _) (exp_pos _).le).trans ?_
    --> ⊢ rexp (-b * ‖x‖ ^ 2 + -b * ‖y‖ ^ 2) * rexp |2 * b * inner ℝ x y| ≤ 1
    rw [← exp_add, exp_le_one_iff, abs_mul, abs_of_pos (by positivity : 0 < 2 * b)]
    --> ⊢ -b * ‖x‖ ^ 2 + -b * ‖y‖ ^ 2 + 2 * b * |inner ℝ x y| ≤ 0
    nlinarith [mul_le_mul_of_nonneg_left (abs_real_inner_le_norm x y) hb.le, mul_nonneg hb.le (sq_nonneg (‖x‖ - ‖y‖))]
  have kl (b x y) : Tendsto (k · b x y) atTop (𝓝 (ga b y x)) := by
    have : ga b y x = ga b 0 x * ga b 0 y * exp (2 * b * inner ℝ x y) := by simp only [ga, sub_zero, ← exp_add]; rw [norm_sub_sq_real]; congr 1; /-> ⊢ -b * (‖x‖ ^ 2 - 2 * inner ℝ x y + ‖y‖ ^ 2) = -b * ‖x‖ ^ 2 + -b * ‖y‖ ^ 2 + 2 * b * inner ℝ x y -/ ring
    rw [this]; /-> ⊢ Tendsto (fun x_1 => k x_1 b x y) atTop (𝓝 (ga b 0 x * ga b 0 y * rexp (2 * b * inner ℝ x y))) -/ exact (tendsto_one_add_div_pow_exp _).const_mul _
  have F (n) : FR Rapid fun x y => p x * p y * (∑ i ∈ range m, c i * k n (e i) x y) + z * (φ x * φ y) :=
    ((FR.sum (fun i => (FR.one (p := Rapid) (f := fun x => c i * p x) (by fun_prop) hp).mul (r := Rapid) (kf n (he i)) fun f g a b => a.mul_slow b) m).add
      (FR.one (p := Rapid) (f := fun x => z * φ x) (by fun_prop) hφ)).congr fun x y => by
        --> n : ℕ;  x y : Space
        --> ⊢ ∑ i ∈ range m, c i * p x * p y * k n (e i) x y + z * φ x * φ y = p x * p y * ∑ i ∈ range m, c i * k n (e i) x y + z * (φ x * φ y)
        rw [mul_sum]; /-> ⊢ … = ∑ i ∈ range m, p x * p y * (c i * k n (e i) x y) + z * (φ x * φ y) -/ exact congrArg₂ _ (sum_congr rfl fun _ _ => by ring) (by ring)
  refine Qc_lim (p := fun x => √(∑ i ∈ range m, |c i|) * |p x| + √|z| * |φ x|) hψ hφ (by fun_prop) (fun j => Qc_fin hψ hP h1 hφ n (F j)) (fun n => (F n).meas) (fun n x y => ?_)
    fun x y => ((tendsto_finset_sum _ fun i _ => (kl _ x y).const_mul _).const_mul _).add_const _
  --> n : ℕ;  x y : Space
  --> ⊢ |p x * p y * ∑ i ∈ range m, c i * k n (e i) x y + z * (φ x * φ y)| ≤ (√(∑ i ∈ range m, |c i|) * |p x| + √|z| * |φ x|) * (√(∑ i ∈ range m, |c i|) * |p y| + √|z| * |φ y|)
  have b : |∑ i ∈ range m, c i * k n (e i) x y| ≤ √(∑ i ∈ range m, |c i|) ^ 2 := by
    rw [sq_sqrt (by positivity)]; /-> ⊢ |∑ i ∈ range m, c i * k n (e i) x y| ≤ ∑ i ∈ range m, |c i| -/ exact (abs_sum_le_sum_abs _ _).trans (sum_le_sum fun i _ => by rw [abs_mul]; /-> i : ℕ;  x✝ : i ∈ range m  ⊢ |c i| * |k n (e i) x y| ≤ |c i| -/ exact mul_le_of_le_one_right (abs_nonneg _) (kb n (he i) x y))
  refine (abs_add_le _ _).trans ?_
  --> ⊢ |…| + |z * (φ x * φ y)| ≤ …
  simp only [abs_mul]; nth_rw 1 [← sq_sqrt (abs_nonneg z)]
  --> ⊢ |p x| * |p y| * |∑ i ∈ range m, c i * k n (e i) x y| + √|z| ^ 2 * (|φ x| * |φ y|) ≤ …
  have : 0 ≤ √(∑ i ∈ range m, |c i|) * √|z| * (|p x| * |φ y| + |p y| * |φ x|) := by positivity
  linarith [mul_le_mul_of_nonneg_left b (by positivity : 0 ≤ |p x| * |p y|)]
end LB
end
end

-- Module ManyO
def ManyO.Facts : Prop :=
  (∀ «s» : ℕ, «s» < (Numerics.«gn» (6 : ℕ)) → (((0 : ℝ) ≤ (Numerics.«of0» «s»)) ∧ ((Numerics.«of0» «s») ≤ (1 : ℝ)))) ∧
  (∀ «A» : ℕ, «A» < (3 : ℕ) → (((0 : ℝ) ≤ (Numerics.«ocs» «A»)) ∧ ((Numerics.«oZ» «A») ≤ ((Numerics.«msh» (0.000001 : ℝ) (0.0001 : ℝ) (280000 : ℕ)) * … (the rest restates the numerics in Lean)
section
noncomputable section
namespace LB
open QM MeasureTheory Finset Real Numerics
set_option maxHeartbeats 100000

lemma msh_nn {c h : ℝ} (hc : 0 ≤ c) (hh : 0 ≤ h) (i : ℕ) : 0 ≤ msh c h i := mul_nonneg hc (sub_nonneg.2 (one_le_exp (by positivity)))
lemma knot (m : ℕ → ℝ) {r : ℝ} (h : m 0 ≤ r) (n : ℕ) : m n ≤ r ∨ ∃ i < n, m i ≤ r ∧ r < m (i + 1) := by
  induction n with
  | zero => exact .inl h
  | succ n ih =>
    rcases ih with a | ⟨i, a, b⟩
    · exact (le_or_gt (m (n + 1)) r).imp id fun b => ⟨n, by omega, a, b⟩
    · exact .inr ⟨i, by omega, b⟩
lemma msh_knot (c h : ℝ) {r : ℝ} (hr : 0 ≤ r) (n : ℕ) : msh c h n ≤ r ∨ ∃ i < n, msh c h i ≤ r ∧ r < msh c h (i + 1) := knot _ (by simpa [msh]) n
lemma ocl_anti {b v y z : ℝ} (hb : 0 ≤ b) (hv : 0 ≤ v) (h : y ≤ z) : ocl b v z ≤ ocl b v y := by unfold ocl; /-> ⊢ rexp (-(b * z) / (1 + b * v)) / √(1 + b * v) ^ 3 ≤ rexp (-(b * y) / (1 + b * v)) / √(1 + b * v) ^ 3 -/ gcongr
lemma oPhi_nn (s A : ℕ) (y : ℝ) : 0 ≤ oPhi s A y := by unfold oPhi ocl; /-> ⊢ 0 ≤ ∑ m ∈ range 8, |oq0 s A m| * (rexp (-(gx 6 s * y) / (1 + gx 6 s * |ov0 m|)) / √(1 + gx 6 s * |ov0 m|) ^ 3) -/ positivity
lemma oC_anti (A B : ℕ) {y z : ℝ} (h : y ≤ z) : oC A B z ≤ oC A B y :=
  sum_le_sum fun s _ => mul_le_mul_of_nonneg_left (sum_le_sum fun _ _ => sum_le_sum fun _ _ => mul_le_mul_of_nonneg_right
    (mul_le_mul_of_nonneg_left (ocl_anti (gx_nn ..) (by positivity) h) (abs_nonneg _)) (abs_nonneg _)) (gc_nn ..)
lemma le_oscr {f0 f : ℝ} (a : f0 ≤ f) (b : f ≤ 1) (x : ℝ) : ohub f0 f x ≤ oscr f0 x := by
  unfold oscr ohub
  --> ⊢ f * x - (f ^ 2 - f0 ^ 2) / 2 ≤ max f0 (min x 1) * x - (max f0 (min x 1) ^ 2 - f0 ^ 2) / 2
  rcases le_total x 1 with h | h
  --> h : x ≤ 1
  · rw [min_eq_left h]; rcases le_total f0 x with k | k
    --> k : f0 ≤ x  ⊢ f * x - (f ^ 2 - f0 ^ 2) / 2 ≤ max f0 x * x - (max f0 x ^ 2 - f0 ^ 2) / 2
    · rw [max_eq_right k]; /-> ⊢ f * x - (f ^ 2 - f0 ^ 2) / 2 ≤ x * x - (x ^ 2 - f0 ^ 2) / 2 -/ nlinarith [sq_nonneg (f - x)]
    --> k : x ≤ f0  ⊢ f * x - (f ^ 2 - f0 ^ 2) / 2 ≤ max f0 x * x - (max f0 x ^ 2 - f0 ^ 2) / 2
    · rw [max_eq_left k]; /-> ⊢ f * x - (f ^ 2 - f0 ^ 2) / 2 ≤ f0 * x - (f0 ^ 2 - f0 ^ 2) / 2 -/ nlinarith
  --> h : 1 ≤ x
  · rw [min_eq_right h, max_eq_right (a.trans b)]; /-> ⊢ f * x - (f ^ 2 - f0 ^ 2) / 2 ≤ 1 * x - (1 ^ 2 - f0 ^ 2) / 2 -/ nlinarith
lemma oG_ok (F : ManyO.Facts) {A : ℕ} (hA : A < 3) {r : ℝ} (hr : 0 < r) : oZ A / r ≤ oG A (r ^ 2) + 0.0000025 * oZ A * (1 / r ^ 2) := by
  have Z0 : 0 ≤ oZ A := by unfold oZ; /-> ⊢ 0 ≤ 5 - 2 * ↑A -/ interval_cases A <;> norm_num
  have c0 := (F.2.1 A hA).1
  --> c0 : 0 ≤ ocs A
  have lo (y) : 0.99982 * ocs A ≤ oG A y := by
    have : 0 ≤ ∑ s ∈ range (gn 6), gc 6 s * oscr (of0 s) (oPhi s A y) := sum_nonneg fun s hs => mul_nonneg (gc_nn ..)
      (le_trans (by simpa [ohub] using mul_nonneg (F.1 s (mem_range.1 hs)).1 (oPhi_nn s A y)) (le_oscr le_rfl (F.1 s (mem_range.1 hs)).2 _))
    unfold oG; /-> ⊢ 0.99982 * ocs A ≤ ∑ s ∈ range (gn 6), gc 6 s * oscr (of0 s) (oPhi s A y) + 0.99982 * (gv A y + ocs A) -/ linarith [gv_nn A y]
  have an {y z} (h : y ≤ z) : oG A z ≤ oG A y := by
    refine add_le_add (sum_le_sum fun s hs => mul_le_mul_of_nonneg_left ?_ (gc_nn ..)) (by linarith [gv_anti A h])
    --> s : ℕ;  hs : s ∈ range (gn 6)  ⊢ oscr (of0 s) (oPhi s A z) ≤ oscr (of0 s) (oPhi s A y)
    have f := F.1 s (mem_range.1 hs)
    --> f : 0 ≤ of0 s ∧ of0 s ≤ 1
    refine le_trans (sub_le_sub_right (mul_le_mul_of_nonneg_left ?_ (le_max_of_le_left f.1)) _) (le_oscr (le_max_left _ (min (oPhi s A z) 1)) (max_le f.2 (min_le_right ..)) _)
    --> ⊢ oPhi s A z ≤ oPhi s A y
    exact sum_le_sum fun _ _ => mul_le_mul_of_nonneg_left (ocl_anti (gx_nn ..) (abs_nonneg _) h) (abs_nonneg _)
  have G0 (y) : 0 ≤ oG A y := by linarith [lo y]
  suffices h : r * (oZ A - r * oG A (r ^ 2)) ≤ 0.0000025 * oZ A by
    --> h : r * (oZ A - r * oG A (r ^ 2)) ≤ 25e-7 * oZ A
    have := div_le_div_of_nonneg_right h (sq_nonneg r)
    --> this : r * (oZ A - r * oG A (r ^ 2)) / r ^ 2 ≤ 25e-7 * oZ A / r ^ 2
    rw [show r * (oZ A - r * oG A (r ^ 2)) / r ^ 2 = oZ A / r - oG A (r ^ 2) by field_simp] at this
    --> this : oZ A / r - oG A (r ^ 2) ≤ 25e-7 * oZ A / r ^ 2
    rw [mul_one_div]; /-> ⊢ oZ A / r ≤ oG A (r ^ 2) + 25e-7 * oZ A / r ^ 2 -/ linarith
  rcases le_or_gt (oZ A - r * oG A (r ^ 2)) 0 with k | k
  --> k : oZ A - r * oG A (r ^ 2) ≤ 0
  · linarith [mul_nonpos_of_nonneg_of_nonpos hr.le k]
  --> k : 0 < oZ A - r * oG A (r ^ 2)
  rcases msh_knot 0.000001 0.0001 hr.le 280000 with h | ⟨i, hi, a, b⟩
  --> h : msh 1e-6 1e-4 280000 ≤ r
  · linarith [(F.2.1 A hA).2.trans (mul_le_mul h (lo (r ^ 2)) (by positivity) hr.le)]
  --> i : ℕ;  hi : i < 280000;  a : msh 1e-6 1e-4 i ≤ r;  b : r < msh 1e-6 1e-4 (i + 1)
  · have b' : r ≤ msh 0.000001 0.0001 (16 * (i / 16) + 16) := by
      refine b.le.trans (mul_le_mul_of_nonneg_left (sub_le_sub_right (exp_le_exp.2 (mul_le_mul_of_nonneg_right (Nat.cast_le.2 ?_) (by norm_num))) _) (by norm_num))
      --> ⊢ i + 1 ≤ 16 * (i / 16) + 16
      omega
    rcases F.2.2.1 A hA i hi with f | f
    --> f : msh 1e-6 1e-4 (i + 1) * (oZ A - msh 1e-6 1e-4 i * oGt A (i / 16)) ≤ 25e-7 * oZ A
    · unfold oGt at f
      --> f : msh 1e-6 1e-4 (i + 1) * (oZ A - msh 1e-6 1e-4 i * oG A (msh 1e-6 1e-4 (16 * (i / 16) + 16) ^ 2)) ≤ 25e-7 * oZ A
      exact le_trans (mul_le_mul b.le (sub_le_sub_left (mul_le_mul a (an (pow_le_pow_left₀ hr.le b' 2)) (G0 _) hr.le) _) k.le (hr.le.trans b.le)) f
    --> f : msh 1e-6 1e-4 (i + 1) * (oZ A - msh 1e-6 1e-4 i * oG A (msh 1e-6 1e-4 (i + 1) ^ 2)) ≤ 25e-7 * oZ A
    · exact le_trans (mul_le_mul b.le (sub_le_sub_left (mul_le_mul a (an (pow_le_pow_left₀ hr.le b.le 2)) (G0 _) hr.le) _) k.le (hr.le.trans b.le)) f
lemma oF_ok (F : ManyO.Facts) {A : ℕ} (hA : A < 2) {r : ℝ} (hr : 0 < r) : oF A (r ^ 2) ≤ oZ A / r + opc A := by
  have Z0 : 0 ≤ oZ A := by unfold oZ; interval_cases A <;> norm_num
  have an {i} (h : msh 0.01 0.0005 i ≤ r) : oF A (r ^ 2) ≤ oF A (msh 0.01 0.0005 i ^ 2) := by
    have := pow_le_pow_left₀ (msh_nn (by norm_num) (by norm_num) i) h 2
    --> this : msh 1e-2 5e-4 i ^ 2 ≤ r ^ 2
    unfold oF; /-> ⊢ oC A 2 (r ^ 2) + 2 * 0.99982 * gv (4 + A) (r ^ 2) ≤ oC A 2 (msh 1e-2 5e-4 i ^ 2) + 2 * 0.99982 * gv (4 + A) (msh 1e-2 5e-4 i ^ 2) -/ linarith [oC_anti A 2 this, gv_anti (4 + A) this]
  rcases msh_knot 0.01 0.0005 hr.le 30000 with h | ⟨i, hi, a, b⟩
  --> h : msh 1e-2 5e-4 30000 ≤ r
  · linarith [(an h).trans (F.2.2.2.1 A hA), div_nonneg Z0 hr.le]
  --> i : ℕ;  hi : i < 30000;  a : msh 1e-2 5e-4 i ≤ r;  b : r < msh 1e-2 5e-4 (i + 1)
  · have a' : msh 0.01 0.0005 (16 * (i / 16)) ≤ r := by
      refine le_trans (mul_le_mul_of_nonneg_left (sub_le_sub_right (exp_le_exp.2 (mul_le_mul_of_nonneg_right (Nat.cast_le.2 (Nat.mul_div_le i 16)) (by norm_num))) _) (by norm_num)) a
    rcases F.2.2.2.2.1 A hA i hi with f | f
    --> f : oFt A (i / 16) ≤ oZ A / msh 1e-2 5e-4 (i + 1) + opc A
    · unfold oFt at f
      --> f : oF A (msh 1e-2 5e-4 (16 * (i / 16)) ^ 2) ≤ oZ A / msh 1e-2 5e-4 (i + 1) + opc A
      linarith [(an a').trans f, div_le_div_of_nonneg_left Z0 hr b.le]
    --> f : oF A (msh 1e-2 5e-4 i ^ 2) ≤ oZ A / msh 1e-2 5e-4 (i + 1) + opc A
    · linarith [(an a).trans f, div_le_div_of_nonneg_left Z0 hr b.le]
lemma oC1_sy (s A B : ℕ) (y : ℝ) : oC1 s A B y = oC1 s B A y := by
  unfold oC1; rw [sum_comm]; /-> ⊢ ∑ y_1 ∈ range 8, ∑ x ∈ range 8, |oq0 s A x| * ocl (gx 6 s) (|ov0 x| + |ov0 y_1|) y * |oq0 s B y_1| = ∑ m ∈ range 8, ∑ l ∈ range 8, |oq0 s B m| * ocl (gx 6 s) (|ov0 m| + |ov0 l|) y * |oq0 s A l| -/ exact sum_congr rfl fun _ _ => sum_congr rfl fun _ _ => by rw [add_comm]; /-> x✝² : x✝³ ∈ range 8;  x✝ : x✝¹ ∈ range 8  ⊢ |oq0 s A x✝¹| * ocl (gx 6 s) (|ov0 x✝³| + |ov0 x✝¹|) y * |oq0 s B x✝³| = |oq0 s B x✝³| * ocl (gx 6 s) (|ov0 x✝³| + |ov0 x✝¹|) y * |oq0 s A x✝¹| -/ ring
lemma ons1 (s : ℕ) (h0 : 0 ≤ of0 s) (h1 : of0 s ≤ 1) (P : ℕ → Space) (x : Config 10) :
    ∑ i, (∑ A ∈ range 3, oscr (of0 s) (oPhi s A (‖x i - P A‖ ^ 2)) - of0 s ^ 2 / 2) - (∑ A ∈ range 3, ∑ B ∈ range 3, oC1 s A B (‖P A - P B‖ ^ 2)) / 2 ≤
      ∑ i, ∑ j ∈ Iio i, exp (-gx 6 s * ‖x i - x j‖ ^ 2) := by
  have b0 := gx_nn 6 s
  --> b0 : 0 ≤ gx 6 s
  have K : PosKernel fun p q : Space × ℝ × ℝ => p.2.2 * q.2.2 * ocl (gx 6 s) (|p.2.1| + |q.2.1|) (‖p.1 - q.1‖ ^ 2) := by
    refine (posKernel_rank_one fun p : Space × ℝ × ℝ => p.2.2).mul ((posKernel_cloud_overlap (fun p : Space × ℝ × ℝ => √(gx 6 s) • p.1)
      (s := fun p => 1 / 2 + gx 6 s * |p.2.1|) fun p => by positivity).congr fun p q => ?_)
    --> p q : Space × ℝ × ℝ
    --> ⊢ rexp (-‖√(gx 6 s) • p.1 - √(gx 6 s) • q.1‖ ^ 2 / (1 / 2 + gx 6 s * |p.2.1| + (1 / 2 + gx 6 s * |q.2.1|))) / √(1 / 2 + gx 6 s * |p.2.1| + (1 / 2 + gx 6 s * |q.2.1|)) ^ 3 = …
    rw [← smul_sub, norm_smul, mul_pow, norm_eq_abs, sq_abs, sq_sqrt b0, show 1 / 2 + gx 6 s * |p.2.1| + (1 / 2 + gx 6 s * |q.2.1|) = 1 + gx 6 s * (|p.2.1| + |q.2.1|) by ring]; /-> ⊢ rexp (-(gx 6 s * ‖p.1 - q.1‖ ^ 2) / (1 + gx 6 s * (|p.2.1| + |q.2.1|))) / √(1 + gx 6 s * (|p.2.1| + |q.2.1|)) ^ 3 = … -/ rfl
  have E (y : Space) (n) : ∃ f, of0 s ≤ f ∧ f ≤ 1 ∧ ∑ A ∈ range n, oscr (of0 s) (oPhi s A (‖y - P A‖ ^ 2)) ≤ ohub (of0 s) f (∑ A ∈ range n, oPhi s A (‖y - P A‖ ^ 2)) := by
    induction n with
    --> ⊢ ∃ f, of0 s ≤ f ∧ f ≤ 1 ∧ ∑ A ∈ range 0, … ≤ ohub (of0 s) f (∑ A ∈ range 0, oPhi s A (‖y - P A‖ ^ 2))
    | zero => exact ⟨_, le_rfl, h1, by simp [ohub]⟩
    | succ n ih =>
      --> ih : ∃ f, of0 s ≤ f ∧ f ≤ 1 ∧ ∑ A ∈ range n, oscr (of0 s) (oPhi s A (‖y - P A‖ ^ 2)) ≤ ohub (of0 s) f (∑ A ∈ range n, oPhi s A (‖y - P A‖ ^ 2))
      --> ⊢ ∃ f, of0 s ≤ f ∧ f ≤ 1 ∧ ∑ A ∈ range (n + 1), … ≤ ohub (of0 s) f (∑ A ∈ range (n + 1), oPhi s A (‖y - P A‖ ^ 2))
      obtain ⟨f, a, b, c⟩ := ih
      --> f : ℝ;  a : of0 s ≤ f;  b : f ≤ 1
      --> c : ∑ A ∈ range n, oscr (of0 s) (oPhi s A (‖y - P A‖ ^ 2)) ≤ ohub (of0 s) f (∑ A ∈ range n, oPhi s A (‖y - P A‖ ^ 2))
      have p := oPhi_nn s n (‖y - P n‖ ^ 2); have q := sum_nonneg (s := range n) fun A _ => oPhi_nn s A (‖y - P A‖ ^ 2)
      --> p : 0 ≤ oPhi s n (‖y - P n‖ ^ 2);  q : 0 ≤ ∑ i ∈ range n, oPhi s i (‖y - P i‖ ^ 2)
      obtain ⟨g, a', b', c'⟩ : ∃ g, of0 s ≤ g ∧ g ≤ 1 ∧ oscr (of0 s) (oPhi s n (‖y - P n‖ ^ 2)) = ohub (of0 s) g (oPhi s n (‖y - P n‖ ^ 2)) := ⟨_, le_max_left .., max_le h1 (min_le_right ..), rfl⟩
      simp only [sum_range_succ, c', ohub] at c ⊢
      --> c : … ≤ f * ∑ A ∈ range n, oPhi s A (‖y - P A‖ ^ 2) - (f ^ 2 - of0 s ^ 2) / 2
      --> ⊢ ∃ f, of0 s ≤ f ∧ f ≤ 1 ∧ ∑ A ∈ range n, … + (g * oPhi s n (‖y - P n‖ ^ 2) - (g ^ 2 - of0 s ^ 2) / 2) ≤ f * (∑ A ∈ range n, oPhi s A (‖y - P A‖ ^ 2) + oPhi s n (‖y - P n‖ ^ 2)) - (f ^ 2 - of0 s ^ 2) / 2
      rcases le_total f g with h | h
      --> h : f ≤ g
      · exact ⟨g, a', b', by linarith [mul_le_mul_of_nonneg_right h q, pow_le_pow_left₀ h0 a 2]⟩
      --> h : g ≤ f
      · exact ⟨f, a, b, by linarith [mul_le_mul_of_nonneg_right h p, pow_le_pow_left₀ h0 a' 2]⟩
  choose f a b c using fun y => E y 3
  --> f : Space → ℝ;  a : ∀ (y : Space), of0 s ≤ f y;  b : ∀ (y : Space), f y ≤ 1
  --> c : ∀ (y : Space), ∑ A ∈ range 3, oscr (of0 s) (oPhi s A (‖y - P A‖ ^ 2)) ≤ ohub (of0 s) (f y) (∑ A ∈ range 3, oPhi s A (‖y - P A‖ ^ 2))
  refine le_trans (sub_le_sub (sum_le_sum fun i _ => ?_) (le_of_eq ?_))
    ((K.onsager (fun i => (x i, 0, f (x i))) (range 3 ×ˢ range 8) (fun a => |oq0 s a.1 a.2|) fun a => (P a.1, ov0 a.2, 1)).trans (sum_le_sum fun i _ => sum_le_sum fun j _ => ?_))
  --> i : Fin 10;  x✝ : i ∈ univ
  --> ⊢ … - of0 s ^ 2 / 2 ≤ ∑ a ∈ range 3 ×ˢ range 8, |oq0 s a.1 a.2| * ((x i, 0, f (x i)).2.2 * (P a.1, ov0 a.2, 1).2.2 * ocl (gx 6 s) (|(x i, 0, f (x i)).2.1| + |(P a.1, ov0 a.2, 1).2.1|) (‖(x i, 0, f (x i)).1 - (P a.1, ov0 a.2, 1).1‖ ^ 2)) - (x i, 0, f (x i)).2.2 * (x i, 0, f (x i)).2.2 * ocl (gx 6 s) (|(x i, 0, f (x i)).2.1| + |(x i, 0, f (x i)).2.1|) (‖(x i, 0, f (x i)).1 - (x i, 0, f (x i)).1‖ ^ 2) / 2
  · have o : ocl (gx 6 s) 0 (‖x i - x i‖ ^ 2) = 1 := by simp [ocl]
    have := c (x i)
    --> this : ∑ A ∈ range 3, oscr (of0 s) (oPhi s A (‖x i - P A‖ ^ 2)) ≤ ohub (of0 s) (f (x i)) (∑ A ∈ range 3, oPhi s A (‖x i - P A‖ ^ 2))
    simp only [abs_zero, zero_add, mul_one, o, mul_left_comm _ (f (x i)), ← mul_sum, sum_product]
    --> ⊢ … ≤ f (x i) * ∑ x_1 ∈ range 3, ∑ x_2 ∈ range 8, |oq0 s x_1 x_2| * ocl (gx 6 s) |ov0 x_2| (‖x i - P x_1‖ ^ 2) - f (x i) * f (x i) / 2
    change _ ≤ f (x i) * ∑ A ∈ range 3, oPhi s A (‖x i - P A‖ ^ 2) - _
    --> ⊢ … ≤ f (x i) * ∑ A ∈ range 3, oPhi s A (‖x i - P A‖ ^ 2) - f (x i) * f (x i) / 2
    unfold ohub at this; /-> this : … ≤ f (x i) * ∑ A ∈ range 3, oPhi s A (‖x i - P A‖ ^ 2) - (f (x i) ^ 2 - of0 s ^ 2) / 2 -/ linarith
  --> ⊢ (∑ a ∈ range 3 ×ˢ range 8, ∑ b ∈ range 3 ×ˢ range 8, |oq0 s a.1 a.2| * ((P a.1, ov0 a.2, 1).2.2 * (P b.1, ov0 b.2, 1).2.2 * ocl (gx 6 s) (|(P a.1, ov0 a.2, 1).2.1| + |(P b.1, ov0 b.2, 1).2.1|) (‖(P a.1, ov0 a.2, 1).1 - (P b.1, ov0 b.2, 1).1‖ ^ 2)) * |oq0 s b.1 b.2|) / 2 = …
  · simp only [one_mul, sum_product, oC1]; /-> ⊢ (∑ x ∈ range 3, ∑ x_1 ∈ range 8, ∑ x_2 ∈ range 3, ∑ x_3 ∈ range 8, |oq0 s x x_1| * ocl (gx 6 s) (|ov0 x_1| + |ov0 x_3|) (‖P x - P x_2‖ ^ 2) * |oq0 s x_2 x_3|) / 2 = (∑ A ∈ range 3, ∑ B ∈ range 3, ∑ m ∈ range 8, ∑ l ∈ range 8, |oq0 s A m| * ocl (gx 6 s) (|ov0 m| + |ov0 l|) (‖P A - P B‖ ^ 2) * |oq0 s B l|) / 2 -/ exact congrArg (· / 2) (sum_congr rfl fun _ _ => sum_comm)
  --> i : Fin 10;  x✝¹ : i ∈ univ;  j : Fin 10;  x✝ : j ∈ Iio i
  --> ⊢ (x i, 0, f (x i)).2.2 * (x j, 0, f (x j)).2.2 * ocl (gx 6 s) (|(x i, 0, f (x i)).2.1| + |(x j, 0, f (x j)).2.1|) (‖(x i, 0, f (x i)).1 - (x j, 0, f (x j)).1‖ ^ 2) ≤ rexp (-gx 6 s * ‖x i - x j‖ ^ 2)
  · simp only [ocl, abs_zero, add_zero, mul_zero, div_one, sqrt_one, one_pow, neg_mul]
    --> ⊢ f (x i) * f (x j) * rexp (-(gx 6 s * ‖x i - x j‖ ^ 2)) ≤ rexp (-(gx 6 s * ‖x i - x j‖ ^ 2))
    exact mul_le_of_le_one_left (exp_pos _).le (mul_le_one₀ (b _) (h0.trans (a _)) (b _))
lemma ons (F : ManyO.Facts) (P : ℕ → Space) (x : Config 10) (hx : ∀ i A, x i ≠ P A) :
    -(5 * ∑ s ∈ range (gn 6), gc 6 s * of0 s ^ 2) - (∑ A ∈ range 3, ∑ B ∈ range 3, oC A B (‖P A - P B‖ ^ 2)) / 2 ≤ ∑ i, ∑ j ∈ Iio i, gv 6 (‖x i - x j‖ ^ 2) +
      ∑ i, ∑ A ∈ range 3, (0.99982 * GV A (P A) (x i) + 0.0000025 * oZ A * (1 / ‖x i - P A‖ ^ 2) + 0.99982 * ocs A - oZ A / ‖x i - P A‖) := by
  have h := sum_le_sum (s := range (gn 6)) fun s hs => mul_le_mul_of_nonneg_left (ons1 s (F.1 s (mem_range.1 hs)).1 (F.1 s (mem_range.1 hs)).2 P x) (gc_nn 6 s)
  --> h : ∑ i ∈ range (gn 6), gc 6 i * (∑ i_1, (∑ A ∈ range 3, oscr (of0 i) (oPhi i A (‖x i_1 - P A‖ ^ 2)) - of0 i ^ 2 / 2) - (∑ A ∈ range 3, ∑ B ∈ range 3, oC1 i A B (‖P A - P B‖ ^ 2)) / 2) ≤ ∑ i ∈ range (gn 6), gc 6 i * ∑ i_1, ∑ j < i_1, rexp (-gx 6 i * ‖x i_1 - x j‖ ^ 2)
  have S {α β : Type} (u : Finset α) (v : α → Finset β) (f : ℕ → α → β → ℝ) : ∑ s ∈ range (gn 6), gc 6 s * ∑ a ∈ u, ∑ b ∈ v a, f s a b = ∑ a ∈ u, ∑ b ∈ v a, ∑ s ∈ range (gn 6), gc 6 s * f s a b := by
    simp only [mul_sum]; rw [sum_comm]; /-> ⊢ ∑ y ∈ u, ∑ x ∈ range (gn 6), ∑ i ∈ v y, gc 6 x * f x y i = … -/ exact sum_congr rfl fun _ _ => sum_comm
  have c (t : ℝ) : ∑ _i : Fin 10, t / 2 = 5 * t := by simp; /-> ⊢ 10 * (t / 2) = 5 * t -/ ring
  simp only [sum_sub_distrib, c, mul_sub, ← mul_div_assoc, mul_left_comm _ (5 : ℝ)] at h
  --> h : ∑ x_1 ∈ range (gn 6), gc 6 x_1 * ∑ x_2, ∑ A ∈ range 3, oscr (of0 x_1) (oPhi x_1 A (‖x x_2 - P A‖ ^ 2)) - ∑ x ∈ range (gn 6), 5 * (gc 6 x * of0 x ^ 2) - ∑ x ∈ range (gn 6), (gc 6 x * ∑ A ∈ range 3, ∑ B ∈ range 3, oC1 x A B (‖P A - P B‖ ^ 2)) / 2 ≤ …
  rw [← sum_div, S, S, S, ← mul_sum] at h
  --> h : ∑ a, ∑ b ∈ range 3, ∑ s ∈ range (gn 6), gc 6 s * oscr (of0 s) (oPhi s b (‖x a - P b‖ ^ 2)) - 5 * ∑ i ∈ range (gn 6), gc 6 i * of0 i ^ 2 - (∑ a ∈ range 3, ∑ b ∈ range 3, ∑ s ∈ range (gn 6), gc 6 s * oC1 s a b (‖P a - P b‖ ^ 2)) / 2 ≤ ∑ a, ∑ b < a, ∑ s ∈ range (gn 6), gc 6 s * rexp (-gx 6 s * ‖x a - x b‖ ^ 2)
  have k : ∑ i, ∑ A ∈ range 3, -(0.99982 * GV A (P A) (x i) + 0.0000025 * oZ A * (1 / ‖x i - P A‖ ^ 2) + 0.99982 * ocs A - oZ A / ‖x i - P A‖) ≤
      ∑ i, ∑ A ∈ range 3, ∑ s ∈ range (gn 6), gc 6 s * oscr (of0 s) (oPhi s A (‖x i - P A‖ ^ 2)) := sum_le_sum fun i _ => sum_le_sum fun A hA => by
    --> i : Fin 10;  x✝ : i ∈ univ;  A : ℕ;  hA : A ∈ range 3
    --> ⊢ -… ≤ ∑ s ∈ range (gn 6), gc 6 s * oscr (of0 s) (oPhi s A (‖x i - P A‖ ^ 2))
    have := oG_ok F (mem_range.1 hA) (norm_pos_iff.2 (sub_ne_zero.2 (hx i A))); unfold oG at this; unfold GV; /-> this : oZ A / ‖x i - P A‖ ≤ ∑ s ∈ range (gn 6), gc 6 s * oscr (of0 s) (oPhi s A (‖x i - P A‖ ^ 2)) + 0.99982 * (gv A (‖x i - P A‖ ^ 2) + ocs A) + 25e-7 * oZ A * (1 / ‖x i - P A‖ ^ 2)  ⊢ -(0.99982 * gv A (‖x i - P A‖ ^ 2) + … + 0.99982 * ocs A - oZ A / ‖x i - P A‖) ≤ … -/ linarith
  simp only [sum_neg_distrib] at k
  --> k : -∑ x_1, ∑ x_2 ∈ range 3, (0.99982 * GV x_2 (P x_2) (x x_1) + 25e-7 * oZ x_2 * (1 / ‖x x_1 - P x_2‖ ^ 2) + 0.99982 * ocs x_2 - oZ x_2 / ‖x x_1 - P x_2‖) ≤ …
  unfold oC; rw [show ∑ i, ∑ j ∈ Iio i, gv 6 (‖x i - x j‖ ^ 2) = ∑ i, ∑ j ∈ Iio i, ∑ s ∈ range (gn 6), gc 6 s * exp (-gx 6 s * ‖x i - x j‖ ^ 2) from rfl]; /-> ⊢ … - (∑ A ∈ range 3, ∑ B ∈ range 3, ∑ s ∈ range (gn 6), gc 6 s * oC1 s A B (‖P A - P B‖ ^ 2)) / 2 ≤ ∑ i, ∑ j < i, ∑ s ∈ range (gn 6), gc 6 s * rexp (-gx 6 s * ‖x i - x j‖ ^ 2) + … -/ linarith
end LB
end
end

-- Module ManyP
def ManyP.Facts : Prop :=
  (∀ «C» : ℕ, «C» < (2 : ℕ) → (((0 : ℝ) < (Numerics.«pJ» «C»)) ∧ (((0 : ℝ) < (Numerics.«pnu» «C»)) ∧ (((Numerics.«nph» «C») ≤ (1 : ℝ)) ∧ (((((Numerics.«pJ» «C») ^ (2 : ℕ)) + (((Numerics.«pz» «C») ^ (2 : ℕ)) / (Numerics.«pnu» «C»))) ≤ (Numerics.«pN» «C»)) ∧ (((∑ «i» ∈ … (the rest restates the numerics in Lean)
section
noncomputable section
namespace LB
open QM MeasureTheory Finset Real Numerics
set_option maxHeartbeats 200000

def HJ {X : Type} [MeasureSpace X] (f : X → ℝ) (v : ℝ) : Prop := Integrable f ∧ ∫ x, f x = v
section
variable {X : Type} [MeasureSpace X] {f g : X → ℝ} {a b : ℝ}
lemma HJ.add (h : HJ f a) (k : HJ g b) : HJ (fun x => f x + g x) (a + b) := ⟨h.1.add k.1, by rw [integral_add h.1 k.1, h.2, k.2]⟩
lemma HJ.mul (h : HJ f a) (c : ℝ) : HJ (fun x => c * f x) (c * a) := ⟨h.1.const_mul c, by rw [integral_const_mul, h.2]⟩
lemma HJ.sum {ι : Type} (s : Finset ι) {f : ι → X → ℝ} {a : ι → ℝ} (h : ∀ i, HJ (f i) (a i)) : HJ (fun x => ∑ i ∈ s, f i x) (∑ i ∈ s, a i) :=
  ⟨integrable_finset_sum s fun i _ => (h i).1, by rw [integral_finset_sum s fun i _ => (h i).1]; exact sum_congr rfl fun i _ => (h i).2⟩
lemma HJ.congr (h : HJ f a) (e : ∀ x, f x = g x) : HJ g a := funext e ▸ h
lemma HJ.le (h : HJ f a) (k : HJ g b) (e : ∀ᵐ x, f x ≤ g x) : a ≤ b := h.2 ▸ k.2 ▸ integral_mono_ae h.1 k.1 e
lemma HJ.self (h : Integrable f) : HJ f (∫ x, f x) := ⟨h, rfl⟩
end
lemma rapid_un {f g : Fn} (hf : Rapid f) (hg : Rapid g) : Rapid fun y : Config 2 => f (y 0) * g (y 1) := by
  fun_prop
lemma HJ_un {f g : Fn} (hf : Rapid f) (hg : Rapid g) : HJ (fun y : Config 2 => f (y 0) * g (y 1)) ((∫ x, f x) * ∫ x, g x) := by
  have i := (rapid_un hf hg).integrable
  --> i : Integrable (fun y => f (y 0) * g (y 1)) volume
  exact ⟨i, (int_un (ξ := fun x y => f x * g y) i).trans (by simp only [integral_const_mul, integral_mul_const])⟩
lemma ga_sy (a : ℝ) (x y : Space) : ga a x y = ga a y x := by simp only [ga, norm_sub_rev x y]
lemma slow_ga2 {b : ℝ} (h : 0 ≤ b) : Slow fun y : Config 2 => ga b (y 1) (y 0) :=
  slow_bdd (by unfold ga; fun_prop) 1 fun x => by rw [abs_of_pos (ga_pos ..)]; /-> ⊢ ga b (x 1) (x 0) ≤ 1 -/ exact ga_le h ..
lemma HJ_two {p q b : ℝ} (hp : 0 < p) (hq : 0 < q) (hb : 0 ≤ b) (P : Space) :
    HJ (fun y : Config 2 => ga p P (y 0) * ga q P (y 1) * ga b (y 1) (y 0)) (ptwo0 p q b) := by
  have r := rapid_un (rapid_ga hp P) (rapid_ga hq P)
  --> r : Rapid fun y => ga p P (y 0) * ga q P (y 1)
  have i := (r.mul_slow (slow_ga2 hb)).integrable
  --> i : Integrable (fun x => ga p P (x 0) * ga q P (x 1) * ga b (x 1) (x 0)) volume
  refine ⟨i, (int_un (ξ := fun x y => ga p P x * ga q P y * ga b y x) i).trans ?_⟩
  --> ⊢ ∫ (x : Space) (y : Space), ga p P x * ga q P y * ga b y x = ptwo0 p q b
  have this (x) : ∫ y, ga p P x * ga q P y * ga b y x = gvol (q + b) * ga (p + q * b / (q + b)) P x := by
    simp only [mul_assoc, ga_sy b _ x]
    --> ⊢ ∫ (y : Space), ga p P x * (ga q P y * ga b x y) = gvol (q + b) * ga (p + q * b / (q + b)) P x
    rw [integral_const_mul, int_ga2 (by linarith), ← ga_mul p]; /-> ⊢ ga p P x * (gvol (q + b) * ga (q * b / (q + b)) P x) = gvol (q + b) * (ga p P x * ga (q * b / (q + b)) P x) -/ ring
  simp only [this]; rw [integral_const_mul, int_ga]; /-> ⊢ gvol (q + b) * gvol (p + q * b / (q + b)) = ptwo0 p q b -/ rfl
def pr (C r n : ℕ) (P : Space) : Fn := gsum n (pco C r) (pex C r) P
@[fun_prop] lemma rapid_pr (C r n : ℕ) (P : Space) : Rapid (pr C r n P) := rapid_gsum _ _ (pex_pos C r) P
lemma pr_mul (C r n s m : ℕ) (P x : Space) : pr C r n P x * pr C s m P x = ∑ i ∈ range n, ∑ j ∈ range m, pco C r i * pco C s j * ga (pex C r i + pex C s j) P x := by
  simp only [pr, gsum]; rw [sum_mul_sum]
  --> ⊢ ∑ i ∈ range n, ∑ j ∈ range m, pco C r i * ga (pex C r i) P x * (pco C s j * ga (pex C s j) P x) = …
  exact sum_congr rfl fun i _ => sum_congr rfl fun j _ => by rw [← ga_mul]; /-> i : ℕ;  x✝¹ : i ∈ range n;  j : ℕ;  x✝ : j ∈ range m  ⊢ … = pco C r i * pco C s j * (ga (pex C r i) P x * ga (pex C s j) P x) -/ ring
lemma HJ_ptwo (C r n : ℕ) {b : ℝ} (hb : 0 ≤ b) (P : Space) :
    HJ (fun y : Config 2 => pr C 0 3 P (y 0) * pr C r n P (y 0) * (pr C 0 3 P (y 1) * pr C r n P (y 1)) * ga b (y 1) (y 0)) (ptwo C r n b) := by
  refine (HJ.sum (range 3) fun i => HJ.sum (range n) fun j => HJ.sum (range 3) fun k => HJ.sum (range n) fun l =>
    (HJ_two (add_pos (pex_pos C 0 i) (pex_pos C r j)) (add_pos (pex_pos C 0 k) (pex_pos C r l)) hb P).mul (pco C 0 i * pco C r j * (pco C 0 k * pco C r l))).congr fun y => ?_
  --> y : Config 2
  --> ⊢ ∑ i ∈ range 3, ∑ i_1 ∈ range n, ∑ i_2 ∈ range 3, ∑ i_3 ∈ range n, pco C 0 i * pco C r i_1 * (pco C 0 i_2 * pco C r i_3) * (ga (pex C 0 i + pex C r i_1) P (y 0) * ga (pex C 0 i_2 + pex C r i_3) P (y 1) * ga b (y 1) (y 0)) = …
  rw [pr_mul, pr_mul, mul_assoc, sum_mul]; refine sum_congr rfl fun i _ => ?_
  --> i : ℕ;  x✝ : i ∈ range 3
  --> ⊢ … = (∑ j ∈ range n, pco C 0 i * pco C r j * ga (pex C 0 i + pex C r j) P (y 0)) * ((∑ i ∈ range 3, ∑ j ∈ range n, pco C 0 i * pco C r j * ga (pex C 0 i + pex C r j) P (y 1)) * ga b (y 1) (y 0))
  rw [sum_mul]; refine sum_congr rfl fun j _ => ?_
  --> j : ℕ;  x✝ : j ∈ range n
  --> ⊢ ∑ i_1 ∈ range 3, ∑ i_2 ∈ range n, pco C 0 i * pco C r j * (pco C 0 i_1 * pco C r i_2) * (ga (pex C 0 i + pex C r j) P (y 0) * ga (pex C 0 i_1 + pex C r i_2) P (y 1) * ga b (y 1) (y 0)) = … * …
  simp only [sum_mul, mul_sum]
  --> ⊢ … = ∑ x ∈ range 3, ∑ i_1 ∈ range n, … * (pco C 0 x * pco C r i_1 * ga (pex C 0 x + pex C r i_1) P (y 1) * ga b (y 1) (y 0))
  exact sum_congr rfl fun i _ => sum_congr rfl fun j _ => by ring
def tt (C : ℕ) (P : Space) : Space → Fn := fun x y => pr C 0 3 P x * pr C 0 3 P y * pr C 2 5 y x
def ff (C : ℕ) (P : Space) : Space → Fn := fun x y => pr C 1 7 P x * pr C 1 7 P y
def xx (C : ℕ) (P : Space) : Space → Fn := fun x y => tt C P x y + pz C * ff C P x y
lemma rapid_ff (C : ℕ) (P : Space) : Rapid (un (ff C P)) := rapid_un (rapid_pr ..) (rapid_pr ..)
lemma rapid_tt (C : ℕ) (P : Space) : Rapid (un (tt C P)) :=
  (rapid_un (rapid_pr ..) (rapid_pr ..)).mul_slow (Slow.sum (range 5) fun i _ => (Slow.const (pco C 2 i)).mul (slow_ga2 (pex_pos C 2 i).le))
lemma rapid_xx (C : ℕ) (P : Space) : Rapid (un (xx C P)) := by
  have a := rapid_ff C P; have b := rapid_tt C P
  --> a : Rapid (un (ff C P));  b : Rapid (un (tt C P))
  show Rapid fun y => un (tt C P) y + pz C * un (ff C P) y
  fun_prop
lemma ip_ph (C : ℕ) (P : Space) : ∫ x, pr C 1 7 P x * pr C 1 7 P x = nph C := by
  unfold pr; rw [int_gsum2 _ _ _ _ (pex_pos C 1) (pex_pos C 1)]; simp only [ga_self, mul_one]; /-> ⊢ ∑ x ∈ range 7, ∑ x_1 ∈ range 7, pco C 1 x * pco C 1 x_1 * gvol (pex C 1 x + pex C 1 x_1) = nph C -/ rfl
lemma int_xx (C : ℕ) (P : Space) : ∫ y, un (xx C P) y ^ 2 = pxx C := by
  have r : Rapid fun x => pr C 1 7 P x * pr C 1 7 P x := by fun_prop
  have c := HJ_un r r; rw [ip_ph] at c
  --> c : HJ (fun y => pr C 1 7 P (y 0) * pr C 1 7 P (y 0) * (pr C 1 7 P (y 1) * pr C 1 7 P (y 1))) (nph C * nph C)
  refine ((((HJ.sum (range 5) fun i => HJ.sum (range 5) fun j => (HJ_ptwo C 0 3 (add_pos (pex_pos C 2 i) (pex_pos C 2 j)).le P).mul (pco C 2 i * pco C 2 j)).add
    ((HJ.sum (range 5) fun i => (HJ_ptwo C 1 7 (pex_pos C 2 i).le P).mul (pco C 2 i)).mul (2 * pz C))).add (c.mul (pz C ^ 2))).congr fun y => ?_).2
  --> y : Config 2  ⊢ (long)
  simp only [mul_left_comm _ (pr C 0 3 P (y 0) * _ * _), ← mul_sum, ← pr_mul]
  --> ⊢ pr C 0 3 P (y 0) * pr C 0 3 P (y 0) * (pr C 0 3 P (y 1) * pr C 0 3 P (y 1)) * (pr C 2 5 (y 1) (y 0) * pr C 2 5 (y 1) (y 0)) + pr C 0 3 P (y 0) * pr C 1 7 P (y 0) * (pr C 0 3 P (y 1) * pr C 1 7 P (y 1)) * (2 * pz C * ∑ i ∈ range 5, pco C 2 i * ga (pex C 2 i) (y 1) (y 0)) + pz C ^ 2 * (pr C 1 7 P (y 0) * pr C 1 7 P (y 0) * (pr C 1 7 P (y 1) * pr C 1 7 P (y 1))) = un (xx C P) y ^ 2
  rw [show ∑ i ∈ range 5, pco C 2 i * ga (pex C 2 i) (y 1) (y 0) = pr C 2 5 (y 1) (y 0) from rfl]
  --> ⊢ … + … * (2 * pz C * pr C 2 5 (y 1) (y 0)) + … = un (xx C P) y ^ 2
  simp only [un, xx, tt, ff]; /-> ⊢ … = (pr C 0 3 P (y 0) * pr C 0 3 P (y 1) * pr C 2 5 (y 1) (y 0) + pz C * (pr C 1 7 P (y 0) * pr C 1 7 P (y 1))) ^ 2 -/ ring
lemma sum_dm (n m : ℕ) (f : ℕ → ℕ → ℝ) : ∑ i ∈ range (n * m), f (i / m) (i % m) = ∑ i ∈ range n, ∑ j ∈ range m, f i j := by
  induction n with
  | zero => simp
  | succ n h =>
    rw [Nat.succ_mul, sum_range_add, h, sum_range_succ]; congr 1
    refine sum_congr rfl fun j hj => ?_
    have := mem_range.1 hj
    rw [add_comm, Nat.add_mul_div_right _ _ (by omega), Nat.add_mul_mod_self_right, Nat.div_eq_of_lt this, Nat.mod_eq_of_lt this, zero_add]
def xs (C : ℕ) (P : Space) : Fn := fun x => ∑ i ∈ range 3, ∑ j ∈ range 3, ∑ l ∈ range 7, ∑ m ∈ range 5, xico C i j l m * ga (xiex C i j l m) P x
lemma act_xx (C : ℕ) (P x : Space) : act (xx C P) (pr C 1 7 P) x = xs C P x + pz C * pr C 1 7 P x * nph C := by
  have r : Rapid fun x => pr C 1 7 P x * pr C 1 7 P x := by fun_prop
  have h (i j l m) : HJ (fun y => pco C 0 i * ga (pex C 0 i) P x * (pco C 0 j * pco C 1 l * ga (pex C 0 j + pex C 1 l) P y * (pco C 2 m * ga (pex C 2 m) y x))) (xico C i j l m * ga (xiex C i j l m) P x) := by
    have p := add_pos (pex_pos C 0 j) (pex_pos C 1 l)
    --> p : 0 < pex C 0 j + pex C 1 l
    have := HJ.mul ⟨((rapid_ga p P).mul_slow (slow_ga (pex_pos C 2 m).le x)).integrable, int_ga2 (add_pos p (pex_pos C 2 m)) P x⟩ (pco C 0 i * ga (pex C 0 i) P x * pco C 0 j * pco C 1 l * pco C 2 m)
    --> this : HJ (fun x_1 => pco C 0 i * ga (pex C 0 i) P x * pco C 0 j * pco C 1 l * pco C 2 m * (ga (pex C 0 j + pex C 1 l) P x_1 * ga (pex C 2 m) x x_1)) (pco C 0 i * ga (pex C 0 i) P x * pco C 0 j * pco C 1 l * pco C 2 m * (gvol (pex C 0 j + pex C 1 l + pex C 2 m) * ga ((pex C 0 j + pex C 1 l) * pex C 2 m / (pex C 0 j + pex C 1 l + pex C 2 m)) P x))
    refine HJ.congr ⟨this.1, this.2.trans ?_⟩ fun y => by rw [ga_sy _ y x]; /-> y : Space  ⊢ pco C 0 i * ga (pex C 0 i) P x * pco C 0 j * pco C 1 l * pco C 2 m * (ga (pex C 0 j + pex C 1 l) P y * ga (pex C 2 m) x y) = pco C 0 i * ga (pex C 0 i) P x * (… * (pco C 2 m * ga (pex C 2 m) x y)) -/ ring
    --> ⊢ pco C 0 i * ga (pex C 0 i) P x * pco C 0 j * pco C 1 l * pco C 2 m * (gvol (pex C 0 j + pex C 1 l + pex C 2 m) * ga ((pex C 0 j + pex C 1 l) * pex C 2 m / (pex C 0 j + pex C 1 l + pex C 2 m)) P x) = xico C i j l m * ga (xiex C i j l m) P x
    rw [xico, xiex, ← ga_mul (pex C 0 i)]; /-> ⊢ … = pco C 0 i * pco C 0 j * pco C 1 l * pco C 2 m * gvol (pex C 0 j + pex C 1 l + pex C 2 m) * (ga (pex C 0 i) P x * ga ((pex C 0 j + pex C 1 l) * pex C 2 m / (pex C 0 j + pex C 1 l + pex C 2 m)) P x) -/ ring
  refine (((HJ.sum (range 3) fun i => HJ.sum (range 3) fun j => HJ.sum (range 7) fun l => HJ.sum (range 5) (h i j l)).add (HJ.mul ⟨r.integrable, ip_ph C P⟩ (pz C * pr C 1 7 P x))).congr fun y => ?_).2
  --> y : Space
  --> ⊢ ∑ i ∈ range 3, ∑ i_1 ∈ range 3, ∑ i_2 ∈ range 7, ∑ i_3 ∈ range 5, pco C 0 i * ga (pex C 0 i) P x * (pco C 0 i_1 * pco C 1 i_2 * ga (pex C 0 i_1 + pex C 1 i_2) P y * (pco C 2 i_3 * ga (pex C 2 i_3) y x)) + pz C * pr C 1 7 P x * (pr C 1 7 P y * pr C 1 7 P y) = xx C P x y * pr C 1 7 P y
  simp only [← mul_sum, ← sum_mul, ← pr_mul]
  --> ⊢ (∑ i ∈ range 3, pco C 0 i * ga (pex C 0 i) P x) * (pr C 0 3 P y * pr C 1 7 P y * ∑ i ∈ range 5, pco C 2 i * ga (pex C 2 i) y x) + … = xx C P x y * pr C 1 7 P y
  simp only [xx, tt, ff, pr, gsum]; ring
lemma av_eq {C : ℕ} (hC : C < 2) (s : ℕ) (P x : Space) : av C s P x = (act (xx C P) (pr C 1 7 P) x / √(pN C) + (2 * (s : ℝ) - 1) * √(pnu C / 2) * pr C 1 7 P x) / √0.99982 := by
  have e : xs C P x = ∑ i ∈ range 315, xico C (i / 5 / 7 / 3) (i / 5 / 7 % 3) (i / 5 % 7) (i % 5) * ga (xiex C (i / 5 / 7 / 3) (i / 5 / 7 % 3) (i / 5 % 7) (i % 5)) P x := by
    unfold xs; /-> ⊢ ∑ i ∈ range 3, ∑ j ∈ range 3, ∑ l ∈ range 7, ∑ m ∈ range 5, xico C i j l m * ga (xiex C i j l m) P x = … -/ rw [← sum_dm 3 3, ← sum_dm _ 7, ← sum_dm _ 5]
  have : av C s P x = xs C P x * (1 / √(pN C) / √0.99982) + pr C 1 7 P x * ((pz C * nph C / √(pN C) + (2 * (s : ℝ) - 1) * √(pnu C / 2)) / √0.99982) := by
    rw [e, av, show avn C = 315 + 7 from if_pos hC, pr, gsum, gsum, sum_range_add, sum_mul, sum_mul]
    --> ⊢ ∑ x_1 ∈ range 315, avc C (2 * ↑s - 1) x_1 * ga (avx C x_1) P x + ∑ x_1 ∈ range 7, avc C (2 * ↑s - 1) (315 + x_1) * ga (avx C (315 + x_1)) P x = ∑ i ∈ range 315, xico C (i / 5 / 7 / 3) (i / 5 / 7 % 3) (i / 5 % 7) (i % 5) * ga (xiex C (i / 5 / 7 / 3) (i / 5 / 7 % 3) (i / 5 % 7) (i % 5)) P x * (1 / √(pN C) / √0.99982) + ∑ i ∈ range 7, pco C 1 i * ga (pex C 1 i) P x * …
    refine congrArg₂ _ (sum_congr rfl fun i hi => ?_) (sum_congr rfl fun i hi => ?_)
    --> i : ℕ;  hi : i ∈ range 315  ⊢ avc C (2 * ↑s - 1) i * ga (avx C i) P x = …
    · rw [avc, avx, if_pos (mem_range.1 hi), if_pos (mem_range.1 hi)]; /-> ⊢ … / √(pN C) / √0.99982 * … = xico C (i / 5 / 7 / 3) (i / 5 / 7 % 3) (i / 5 % 7) (i % 5) * ga (xiex C (i / 5 / 7 / 3) (i / 5 / 7 % 3) (i / 5 % 7) (i % 5)) P x * (1 / √(pN C) / √0.99982) -/ ring
    --> i : ℕ;  hi : i ∈ range 7  ⊢ avc C (2 * ↑s - 1) (315 + i) * ga (avx C (315 + i)) P x = …
    · rw [avc, avx, if_neg (by omega), if_neg (by omega), Nat.add_sub_cancel_left]; /-> ⊢ pco C 1 i * … / √0.99982 * ga (pex C 1 i) P x = pco C 1 i * ga (pex C 1 i) P x * ((pz C * nph C / √(pN C) + (2 * ↑s - 1) * √(pnu C / 2)) / √0.99982) -/ ring
  rw [this, act_xx]; /-> ⊢ xs C P x * (1 / √(pN C) / √0.99982) + pr C 1 7 P x * ((pz C * nph C / √(pN C) + (2 * ↑s - 1) * √(pnu C / 2)) / √0.99982) = ((xs C P x + pz C * pr C 1 7 P x * nph C) / √(pN C) + …) / √0.99982 -/ ring
def wr (r : ℝ) : ℝ := 1 / r + 0.00002 - gv 6 (r ^ 2)
lemma ker_ok (F : ManyP.Facts) {C : ℕ} (hC : C < 2) {r : ℝ} (hr : 0 < r) : 0 ≤ wr r ∧ pgam C (r ^ 2) ^ 2 ≤ wr r * gv (7 + C) (r ^ 2) := by
  obtain ⟨-, -, p, -, f, g, -⟩ := F
  --> p : ∀ C < 2, ∀ i < 5, 0 ≤ pco C 2 i
  --> f : ∀ C < 2, 0 < gn (7 + C) ∧ gx (7 + C) 0 = 0 ∧ 0 < gc (7 + C) 0 ∧ pgam C (msh 1e-3 1e-4 160000 ^ 2) ^ 2 / gc (7 + C) 0 + gv 6 (msh 1e-3 1e-4 160000 ^ 2) ≤ 2e-5
  --> g : ∀ C < 2, ∀ i < 160000, pker C (msh 1e-3 1e-4 i) (msh 1e-3 1e-4 (i + 1)) ≤ 1 / msh 1e-3 1e-4 (i + 1) + 2e-5
  obtain ⟨f1, f2, f3, f4⟩ := f C hC
  --> f1 : 0 < gn (7 + C);  f2 : gx (7 + C) 0 = 0;  f3 : 0 < gc (7 + C) 0
  --> f4 : pgam C (msh 1e-3 1e-4 160000 ^ 2) ^ 2 / gc (7 + C) 0 + gv 6 (msh 1e-3 1e-4 160000 ^ 2) ≤ 2e-5
  have lo (y) : gc (7 + C) 0 ≤ gv (7 + C) y := by
    refine le_trans ?_ (single_le_sum (f := fun i => gc (7 + C) i * exp (-gx (7 + C) i * y)) (fun i _ => mul_nonneg (gc_nn ..) (exp_pos _).le) (mem_range.2 f1))
    --> ⊢ gc (7 + C) 0 ≤ gc (7 + C) 0 * rexp (-gx (7 + C) 0 * y)
    simp [f2]
  have an {a : ℝ} (h0 : 0 ≤ a) (h : a ≤ r) {d : ℝ} (d0 : 0 < d) (hd : d ≤ gv (7 + C) (r ^ 2)) : pker C r r ≤ pgam C (a ^ 2) ^ 2 / d + gv 6 (a ^ 2) := by
    have h2 := pow_le_pow_left₀ h0 h 2
    --> h2 : a ^ 2 ≤ r ^ 2
    refine add_le_add (div_le_div₀ (sq_nonneg _) (pow_le_pow_left₀ (sum_nonneg fun i hi => mul_nonneg (p C hC i (mem_range.1 hi)) (exp_pos _).le) ?_ 2) d0 hd) (gv_anti _ h2)
    --> ⊢ ∑ i ∈ range 5, pco C 2 i * rexp (-pex C 2 i * r ^ 2) ≤ pgam C (a ^ 2)
    exact sum_le_sum fun i hi => mul_le_mul_of_nonneg_left (exp_le_exp.2 (by nlinarith [pex_pos C 2 i])) (p C hC i (mem_range.1 hi))
  have nn := msh_nn (c := 0.001) (h := 0.0001) (by norm_num) (by norm_num)
  --> nn : ∀ (i : ℕ), 0 ≤ msh 1e-3 1e-4 i
  have k : pker C r r ≤ 1 / r + 0.00002 := by
    rcases msh_knot 0.001 0.0001 hr.le 160000 with h | ⟨i, hi, a, b⟩
    --> h : msh 1e-3 1e-4 160000 ≤ r
    · exact ((an (nn _) h f3 (lo _)).trans f4).trans (le_add_of_nonneg_left (by positivity))
    --> i : ℕ;  hi : i < 160000;  a : msh 1e-3 1e-4 i ≤ r;  b : r < msh 1e-3 1e-4 (i + 1)
    · exact ((an (nn _) a (f3.trans_le (lo _)) (gv_anti _ (pow_le_pow_left₀ hr.le b.le 2))).trans (g C hC i hi)).trans (add_le_add (one_div_le_one_div_of_le hr b.le) le_rfl)
  have q := f3.trans_le (lo (r ^ 2))
  --> q : 0 < gv (7 + C) (r ^ 2)
  have : pgam C (r ^ 2) ^ 2 / gv (7 + C) (r ^ 2) ≤ wr r := by unfold wr; unfold pker at k; /-> k : pgam C (r ^ 2) ^ 2 / gv (7 + C) (r ^ 2) + gv 6 (r ^ 2) ≤ 1 / r + 2e-5  ⊢ pgam C (r ^ 2) ^ 2 / gv (7 + C) (r ^ 2) ≤ 1 / r + 2e-5 - gv 6 (r ^ 2) -/ linarith only [k]
  exact ⟨le_trans (by positivity) this, (div_le_iff₀ q).1 this⟩
lemma baz {w g h G a b : ℝ} (w0 : 0 ≤ w) (g0 : 0 ≤ g) (h0 : 0 ≤ h) (G0 : 0 ≤ G) (hG : g * h ≤ G ^ 2) (ha : a ^ 2 ≤ w * g) (hb : b ^ 2 ≤ w * h) (α β u : ℝ) :
    2 * (α * a + β * b) * u ≤ w * u ^ 2 + (α ^ 2 * g + β ^ 2 * h + 2 * |α * β| * G) := by
  have k : |a * b| ≤ w * G := abs_le_of_sq_le_sq (by
    --> ⊢ (a * b) ^ 2 ≤ (w * G) ^ 2
    have := mul_le_mul ha hb (sq_nonneg _) (by positivity)
    --> this : a ^ 2 * b ^ 2 ≤ w * g * (w * h)
    nlinarith [mul_le_mul_of_nonneg_left hG (sq_nonneg w)]) (by positivity)
  have l : α * β * (a * b) ≤ |α * β| * (w * G) := (le_abs_self _).trans (by rw [abs_mul (α * β)]; /-> ⊢ |α * β| * |a * b| ≤ |α * β| * (w * G) -/ gcongr)
  have m : (α * a + β * b) ^ 2 ≤ w * (α ^ 2 * g + β ^ 2 * h + 2 * |α * β| * G) := by
    linarith [mul_le_mul_of_nonneg_left ha (sq_nonneg α), mul_le_mul_of_nonneg_left hb (sq_nonneg β)]
  refine (le_abs_self _).trans (abs_le_of_sq_le_sq ?_ (by positivity))
  --> ⊢ (2 * (α * a + β * b) * u) ^ 2 ≤ (w * u ^ 2 + (α ^ 2 * g + β ^ 2 * h + 2 * |α * β| * G)) ^ 2
  generalize α ^ 2 * g + β ^ 2 * h + 2 * |α * β| * G = M at *
  --> M : ℝ;  m : (α * a + β * b) ^ 2 ≤ w * M  ⊢ (2 * (α * a + β * b) * u) ^ 2 ≤ (w * u ^ 2 + M) ^ 2
  linarith [mul_le_mul_of_nonneg_left m (sq_nonneg u), sq_nonneg (w * u ^ 2 - M)]
lemma weight_wr {N : ℕ} (i j : Fin N) : Weight fun x : Config N => wr ‖x i - x j‖ :=
  ((Mild.div_norm (Energy.pair i j) 1).weight.add (.const _)).sub (slow_bdd ((gv_cont 6).measurable.comp (by fun_prop)) (gv 6 0) fun x => by
    --> ⊢ |(gv 6 ∘ fun x => ‖x i - x j‖ ^ 2) x| ≤ gv 6 0
    rw [Function.comp, abs_of_nonneg (gv_nn ..)]; exact gv_anti _ (sq_nonneg ‖x i - x j‖)).weight
lemma pair_ok (F : ManyP.Facts) (P Q : Space) {u : Config 2 → ℝ} (hu : Test u) :
    (1 - psig (‖Q - P‖ ^ 2)) * ((∫ y, un (tt 0 P) y * u y) * (∫ y, un (tt 0 P) y * u y) / pJ 0 ^ 2 + (∫ y, un (tt 1 Q) y * u y) * (∫ y, un (tt 1 Q) y * u y) / pJ 1 ^ 2) ≤ ∫ y, wr ‖y 0 - y 1‖ * u y ^ 2 := by
  have ⟨f, p, _, ⟨G0, hG⟩, _⟩ := F
  --> f : ∀ C < 2, 0 < pJ C ∧ 0 < pnu C ∧ nph C ≤ 1 ∧ pJ C ^ 2 + pz C ^ 2 / pnu C ≤ pN C ∧ ∑ i ∈ range (gn (7 + C)), gc (7 + C) i * ptwo C 0 3 (gx (7 + C) i) ≤ pJ C ^ 2 ∧ 0 ≤ pXm C
  --> p : ∀ C < 2, ∀ i < 3, 0 ≤ pco C 0 i;  left✝ : ∀ C < 2, ∀ i < 5, 0 ≤ pco C 2 i;  G0 : 0 ≤ pG
  --> hG : gv 7 0 * gv 8 0 ≤ pG ^ 2
  --> right✝ : (∀ C < 2, 0 < gn (7 + C) ∧ gx (7 + C) 0 = 0 ∧ 0 < gc (7 + C) 0 ∧ pgam C (msh 1e-3 1e-4 160000 ^ 2) ^ 2 / gc (7 + C) 0 + gv 6 (msh 1e-3 1e-4 160000 ^ 2) ≤ 2e-5) ∧ (∀ C < 2, ∀ i < 160000, pker C (msh 1e-3 1e-4 i) (msh 1e-3 1e-4 (i + 1)) ≤ 1 / msh 1e-3 1e-4 (i + 1) + 2e-5) ∧ True
  have ae : ∀ᵐ y : Config 2, 0 < ‖y 0 - y 1‖ := ae_distinct.mono fun y h => norm_pos_iff.2 (sub_ne_zero.2 (h 0 1 (by decide)))
  unfold psig
  --> ⊢ (1 - min (pG * pS (‖Q - P‖ ^ 2) ^ 2 / (pJ 0 * pJ 1)) 1) * … ≤ …
  rcases min_choice (pG * pS (‖Q - P‖ ^ 2) ^ 2 / (pJ 0 * pJ 1)) 1 with e | e <;> rw [e]
  swap
  --> e : min (pG * pS (‖Q - P‖ ^ 2) ^ 2 / (pJ 0 * pJ 1)) 1 = 1
  --> ⊢ (1 - 1) * (((∫ (y : Config 2), un (tt 0 P) y * u y) * ∫ (y : Config 2), un (tt 0 P) y * u y) / pJ 0 ^ 2 + ((∫ (y : Config 2), un (tt 1 Q) y * u y) * ∫ (y : Config 2), un (tt 1 Q) y * u y) / pJ 1 ^ 2) ≤ ∫ (y : Config 2), wr ‖y 0 - y 1‖ * u y ^ 2
  · rw [sub_self, zero_mul]; /-> ⊢ 0 ≤ ∫ (y : Config 2), wr ‖y 0 - y 1‖ * u y ^ 2 -/ exact integral_nonneg_of_ae (ae.mono fun y h => mul_nonneg (ker_ok F two_pos h).1 (sq_nonneg _))
  --> e : min (pG * pS (‖Q - P‖ ^ 2) ^ 2 / (pJ 0 * pJ 1)) 1 = pG * pS (‖Q - P‖ ^ 2) ^ 2 / (pJ 0 * pJ 1)
  --> ⊢ (1 - pG * pS (‖Q - P‖ ^ 2) ^ 2 / (pJ 0 * pJ 1)) * … ≤ …
  have ru : Rapid u := by fun_prop
  have A (C P) := HJ.self ((rapid_tt C P).mul_slow ru.slow).integrable
  --> A : ∀ (C : ℕ) (P : Space), HJ (fun x => un (tt C P) x * u x) (∫ (x : Config 2), un (tt C P) x * u x)
  have J (C P) := HJ.sum (range (gn (7 + C))) fun i => (HJ_ptwo C 0 3 (gx_nn (7 + C) i) P).mul (gc (7 + C) i)
  --> J : ∀ (C : ℕ) (P : Space), HJ (fun x => ∑ i ∈ range (gn (7 + C)), gc (7 + C) i * (pr C 0 3 P (x 0) * pr C 0 3 P (x 0) * (pr C 0 3 P (x 1) * pr C 0 3 P (x 1)) * ga (gx (7 + C) i) (x 1) (x 0))) (∑ i ∈ range (gn (7 + C)), gc (7 + C) i * ptwo C 0 3 (gx (7 + C) i))
  have r : Rapid fun x => pr 0 0 3 P x * pr 1 0 3 Q x := by fun_prop
  have S := HJ_un r r
  --> S : HJ (fun y => pr 0 0 3 P (y 0) * pr 1 0 3 Q (y 0) * (pr 0 0 3 P (y 1) * pr 1 0 3 Q (y 1))) ((∫ (x : Space), pr 0 0 3 P x * pr 1 0 3 Q x) * ∫ (x : Space), pr 0 0 3 P x * pr 1 0 3 Q x)
  rw [show ∫ x, pr 0 0 3 P x * pr 1 0 3 Q x = pS (‖Q - P‖ ^ 2) from int_gsum2 _ _ _ _ (pex_pos 0 0) (pex_pos 1 0) P Q] at S
  --> S : HJ … (pS (‖Q - P‖ ^ 2) * pS (‖Q - P‖ ^ 2))
  have pn {C} (hC : C < 2) (P x) : 0 ≤ pr C 0 3 P x := sum_nonneg fun i hi => mul_nonneg (p C hC i (mem_range.1 hi)) (ga_pos ..).le
  have key (c d : ℝ) := (((A 0 P).mul (2 * c)).add ((A 1 Q).mul (2 * d))).le ((HJ.self (show Integrable (fun y : Config 2 => wr ‖y 0 - y 1‖ * u y ^ 2) from by have := weight_wr (N := 2) 0 1; have := hu.trial; fun_prop)).add ((((J 0 P).mul (c ^ 2)).add ((J 1 Q).mul (d ^ 2))).add (S.mul (2 * |c * d| * pG)))) (ae.mono fun y h => by
    --> c d : ℝ;  y : Config 2;  h : 0 < ‖y 0 - y 1‖  ⊢ (long)
    have := baz (ker_ok F two_pos h).1 (gv_nn ..) (gv_nn ..) G0 ((mul_le_mul (gv_anti 7 (sq_nonneg _)) (gv_anti 8 (sq_nonneg _)) (gv_nn ..) (gv_nn ..)).trans hG)
      (ker_ok F two_pos h).2 (ker_ok F one_lt_two h).2 (c * (pr 0 0 3 P (y 0) * pr 0 0 3 P (y 1))) (d * (pr 1 0 3 Q (y 0) * pr 1 0 3 Q (y 1))) (u y)
    simp only [abs_mul, abs_of_nonneg (pn two_pos _ _), abs_of_nonneg (pn one_lt_two _ _)] at this
    have e (s) (m : ℝ) : ∑ i ∈ range (gn s), gc s i * (m * ga (gx s i) (y 1) (y 0)) = m * gv s (‖y 0 - y 1‖ ^ 2) := by
      simp only [mul_left_comm _ m, ← mul_sum]; /-> ⊢ m * ∑ i ∈ range (gn s), gc s i * ga (gx s i) (y 1) (y 0) = m * gv s (‖y 0 - y 1‖ ^ 2) -/ rfl
    have g (C) : pr C 2 5 (y 1) (y 0) = pgam C (‖y 0 - y 1‖ ^ 2) := rfl
    simp only [e, un, tt, g, abs_mul]; linarith only [this])
  --> key : ∀ (c d : ℝ), (2 * c * ∫ (x : Config 2), un (tt 0 P) x * u x) + 2 * d * ∫ (x : Config 2), un (tt 1 Q) x * u x ≤ (∫ (x : Config 2), wr ‖x 0 - x 1‖ * u x ^ 2) + (c ^ 2 * ∑ i ∈ range (gn (7 + 0)), gc (7 + 0) i * ptwo 0 0 3 (gx (7 + 0) i) + d ^ 2 * ∑ i ∈ range (gn (7 + 1)), gc (7 + 1) i * ptwo 1 0 3 (gx (7 + 1) i) + 2 * |c * d| * pG * (pS (‖Q - P‖ ^ 2) * pS (‖Q - P‖ ^ 2)))
  obtain ⟨j0, -, -, -, J0, -⟩ := f 0 two_pos
  --> j0 : 0 < pJ 0;  J0 : ∑ i ∈ range (gn (7 + 0)), gc (7 + 0) i * ptwo 0 0 3 (gx (7 + 0) i) ≤ pJ 0 ^ 2
  obtain ⟨j1, -, -, -, J1, -⟩ := f 1 one_lt_two
  --> j1 : 0 < pJ 1;  J1 : ∑ i ∈ range (gn (7 + 1)), gc (7 + 1) i * ptwo 1 0 3 (gx (7 + 1) i) ≤ pJ 1 ^ 2
  generalize ∫ y, un (tt 0 P) y * u y = a at key ⊢
  --> a : ℝ;  key : ∀ (c d : ℝ), 2 * c * a + … ≤ …  ⊢ … * (a * a / pJ 0 ^ 2 + …) ≤ …
  generalize ∫ y, un (tt 1 Q) y * u y = b at key ⊢
  --> b : ℝ;  key : ∀ (c d : ℝ), 2 * c * a + 2 * d * b ≤ …  ⊢ … * (a * a / pJ 0 ^ 2 + b * b / pJ 1 ^ 2) ≤ …
  obtain ⟨c, rfl⟩ : ∃ c, a = c * pJ 0 ^ 2 := ⟨a / pJ 0 ^ 2, by field_simp⟩
  --> ⊢ … * (c * pJ 0 ^ 2 * (c * pJ 0 ^ 2) / pJ 0 ^ 2 + b * b / pJ 1 ^ 2) ≤ …
  obtain ⟨d, rfl⟩ : ∃ c, b = c * pJ 1 ^ 2 := ⟨b / pJ 1 ^ 2, by field_simp⟩
  --> ⊢ … * (… + d * pJ 1 ^ 2 * (d * pJ 1 ^ 2) / pJ 1 ^ 2) ≤ …
  rw [show c * pJ 0 ^ 2 * (c * pJ 0 ^ 2) / pJ 0 ^ 2 + d * pJ 1 ^ 2 * (d * pJ 1 ^ 2) / pJ 1 ^ 2 = c ^ 2 * pJ 0 ^ 2 + d ^ 2 * pJ 1 ^ 2 by field_simp]
  --> ⊢ … * (c ^ 2 * pJ 0 ^ 2 + d ^ 2 * pJ 1 ^ 2) ≤ …
  have m : 2 * |c * d| ≤ (c ^ 2 * pJ 0 ^ 2 + d ^ 2 * pJ 1 ^ 2) / (pJ 0 * pJ 1) := by
    rw [le_div_iff₀ (by positivity), abs_mul, ← sq_abs c, ← sq_abs d]; /-> ⊢ 2 * (|c| * |d|) * (pJ 0 * pJ 1) ≤ |c| ^ 2 * pJ 0 ^ 2 + |d| ^ 2 * pJ 1 ^ 2 -/ linarith only [sq_nonneg (|c| * pJ 0 - |d| * pJ 1)]
  have m := mul_le_mul_of_nonneg_left m (mul_nonneg G0 (sq_nonneg (pS (‖Q - P‖ ^ 2))))
  --> m : pG * pS (‖Q - P‖ ^ 2) ^ 2 * (2 * |c * d|) ≤ pG * pS (‖Q - P‖ ^ 2) ^ 2 * (… / (pJ 0 * pJ 1))
  simp only [div_eq_mul_inv] at m ⊢
  --> m : … ≤ pG * pS (‖Q - P‖ ^ 2) ^ 2 * (… * (pJ 0 * pJ 1)⁻¹)
  --> ⊢ (1 - pG * pS (‖Q - P‖ ^ 2) ^ 2 * (pJ 0 * pJ 1)⁻¹) * … ≤ …
  linarith only [m, key c d, mul_le_mul_of_nonneg_left J0 (sq_nonneg c), mul_le_mul_of_nonneg_left J1 (sq_nonneg d)]
variable {ψ : Config 10 → ℝ}
lemma spin2 (f g : Fn) : spinRdm₁ 5 ψ 0 f g + spinRdm₁ 5 ψ 1 f g = ∑ i, rdm₁ ψ i f g := by
  simp only [spinRdm₁]; rw [sum_filter, sum_filter, ← sum_add_distrib]
  --> ⊢ ∑ x, ((if spin 5 x = 0 then rdm₁ ψ x f g else 0) + if spin 5 x = 1 then rdm₁ ψ x f g else 0) = ∑ i, rdm₁ ψ i f g
  exact sum_congr rfl fun (i : Fin 10) _ => by by_cases h : i.val < 5 <;> simp [h, spin]
lemma OB.lift {q : Fn → ℝ} {c : ℝ} (h : OB q c) (hψ : Test ψ) (hP : Pauli 5 ψ) (h1 : ∫ x, ψ x ^ 2 = 1) {Q : Fin 10 → ℝ} (L : ∀ i, (Slice.one i).Lifts ψ q (Q i)) : 0 ≤ ∑ i, Q i + 2 * c := by
  obtain ⟨n, f, r, hc, h⟩ := h
  --> n : ℕ;  f : Fin n → Space → ℝ;  r : ∀ (a : Fin n), Rapid (f a);  hc : ∑ a, ip (f a) (f a) ≤ c
  --> h : ∀ (u : Space → ℝ), Trial u → 0 ≤ q u + ∑ a, ip (f a) u ^ 2
  have rψ : Rapid ψ := by fun_prop
  have a := sum_nonneg (s := univ) fun i _ => le1 hψ Slice.Lifts.zero ((L i).add (Slice.Lifts.sum univ fun a _ => lift_ip rψ i (r a) (r a))) fun u hu => by have := h u hu.trial; simp only [pow_two] at this; /-> i : Fin 10;  x✝ : i ∈ univ;  u : Space → ℝ;  hu : Test u;  this : 0 ≤ q u + ∑ x, ip (f x) u * ip (f x) u  ⊢ 0 ≤ q u + ∑ a, ip (f a) u * ip (f a) u -/ exact this
  --> a : 0 ≤ ∑ i, (Q i + ∑ a, rdm₁ ψ i (f a) (f a))
  rw [sum_add_distrib, sum_comm] at a
  --> a : 0 ≤ ∑ x, Q x + ∑ y, ∑ x, rdm₁ ψ x (f y) (f y)
  have b : ∑ a, ∑ i, rdm₁ ψ i (f a) (f a) ≤ ∑ a, 2 * ip (f a) (f a) := sum_le_sum fun a _ => by
    --> a : Fin n;  x✝ : a ∈ univ  ⊢ ∑ i, rdm₁ ψ i (f a) (f a) ≤ 2 * ip (f a) (f a)
    have this (s) := spinRdm₁_le s hP rψ (r a)
    --> this : ∀ (s : ℕ), spinRdm₁ 5 ψ s (f a) (f a) ≤ (∫ (y : Space), f a y ^ 2) * ∫ (x : Config 10), ψ x ^ 2
    rw [h1] at this; simp only [pow_two] at this
    --> this : ∀ (s : ℕ), spinRdm₁ 5 ψ s (f a) (f a) ≤ (∫ (y : Space), f a y * f a y) * 1
    rw [← spin2, ip]; /-> ⊢ spinRdm₁ 5 ψ 0 (f a) (f a) + spinRdm₁ 5 ψ 1 (f a) (f a) ≤ 2 * ∫ (x : Space), f a x * f a x -/ linarith only [this 0, this 1]
  rw [← mul_sum] at b; /-> b : ∑ a, ∑ i, rdm₁ ψ i (f a) (f a) ≤ 2 * ∑ i, ip (f i) (f i) -/ linarith
lemma SP_le {F G : Fin 10 → Fin 10 → ℝ} (h : ∀ i j, Function.Injective ![i, j] → F i j ≤ G i j) : SP F ≤ SP G :=
  sum_le_sum fun i _ => sum_le_sum fun j hj => h i j (by
    --> ⊢ Function.Injective ![i, j]
    have := (mem_filter.1 hj).2.2
    --> this : j ≠ i
    intro a b; /-> a b : Fin (Nat.succ 0).succ  ⊢ ![i, j] a = ![i, j] b → a = b -/ fin_cases a <;> fin_cases b <;> simp [this, this.symm])
def XP (ψ : Config 10 → ℝ) (C : ℕ) (P : Space) : ℝ := 0.99982 * ∑ i, rdm₁ ψ i (av C 0 P) (av C 1 P) - pxx C / pN C
lemma XP_le (F : ManyP.Facts) (hψ : Test ψ) (hP : Pauli 5 ψ) (h1 : ∫ x, ψ x ^ 2 = 1) {C : ℕ} (hC : C < 2) (P : Space) : XP ψ C P ≤ PF ψ (tt C P) / pJ C ^ 2 := by
  obtain ⟨j0, n0, n1, hN, -⟩ := F.1 C hC
  --> j0 : 0 < pJ C;  n0 : 0 < pnu C;  n1 : nph C ≤ 1;  hN : pJ C ^ 2 + pz C ^ 2 / pnu C ≤ pN C
  have N0 : 0 < pN C := lt_of_lt_of_le (by positivity) hN
  have rψ : Rapid ψ := by fun_prop
  have rφ := rapid_pr C 1 7 P
  --> rφ : Rapid (pr C 1 7 P)
  rw [← ip_ph C P] at n1
  --> n1 : ∫ (x : Space), pr C 1 7 P x * pr C 1 7 P x ≤ 1
  have q : Qc ψ (pr C 1 7 P) (xx C P) := Qc_ok hψ hP h1 rφ n1 (rapid_pr C 0 3 P) 5 (pco C 2) (pex_pos C 2) (pz C)
  have sy : (fun x y => xx C P y x) = xx C P := by
    funext x y; simp only [xx, tt, ff, pr, gsum, ga_sy _ x y]; /-> x y : Space  ⊢ (long) -/ ring
  rw [Qc, sy, spin2, int_xx] at q
  --> q : ∑ i, rdm₁ ψ i (act (xx C P) (pr C 1 7 P)) (act (xx C P) (pr C 1 7 P)) - pxx C ≤ PF ψ (xx C P)
  have p : 2 * PF ψ (ff C P) ≤ _ := PF_le hψ hP rφ n1
  --> p : 2 * PF ψ (ff C P) ≤ spinRdm₁ 5 ψ 0 (pr C 1 7 P) (pr C 1 7 P) + spinRdm₁ 5 ψ 1 (pr C 1 7 P) (pr C 1 7 P)
  rw [spin2] at p
  --> p : 2 * PF ψ (ff C P) ≤ ∑ i, rdm₁ ψ i (pr C 1 7 P) (pr C 1 7 P)
  have cs := SP_le fun i j h => le2 hψ ((lift_ip2 rψ h (rapid_xx C P) (rapid_xx C P)).div_const (pN C))
    (((lift_ip2 rψ h (rapid_tt C P) (rapid_tt C P)).div_const (pJ C ^ 2)).add ((lift_ip2 rψ h (rapid_ff C P) (rapid_ff C P)).const_mul (pnu C))) fun u hu => by
      --> i j : Fin 10;  h : Function.Injective ![i, j];  u : Config 2 → ℝ;  hu : Test u
      --> ⊢ ((∫ (y : Config 2), un (xx C P) y * u y) * ∫ (y : Config 2), un (xx C P) y * u y) / pN C ≤ ((∫ (y : Config 2), un (tt C P) y * u y) * ∫ (y : Config 2), un (tt C P) y * u y) / pJ C ^ 2 + pnu C * ((∫ (y : Config 2), un (ff C P) y * u y) * ∫ (y : Config 2), un (ff C P) y * u y)
      have ru : Rapid u := by fun_prop
      rw [(((HJ.self ((rapid_tt C P).mul_slow ru.slow).integrable).add ((HJ.self ((rapid_ff C P).mul_slow ru.slow).integrable).mul (pz C))).congr (g := fun y => un (xx C P) y * u y) fun y => by simp only [un, xx]; ring).2]
      --> ⊢ ((∫ (x : Config 2), un (tt C P) x * u x) + pz C * ∫ (x : Config 2), un (ff C P) x * u x) * ((∫ (x : Config 2), un (tt C P) x * u x) + pz C * ∫ (x : Config 2), un (ff C P) x * u x) / pN C ≤ …
      generalize ∫ y, un (tt C P) y * u y = a
      --> a : ℝ  ⊢ (a + …) * (a + …) / pN C ≤ a * a / pJ C ^ 2 + …
      generalize ∫ y, un (ff C P) y * u y = b
      --> b : ℝ  ⊢ (a + pz C * b) * (a + pz C * b) / pN C ≤ a * a / pJ C ^ 2 + pnu C * (b * b)
      simp only [← sq]; rw [div_le_iff₀ N0]
      --> ⊢ (a + pz C * b) ^ 2 ≤ (a ^ 2 / pJ C ^ 2 + pnu C * b ^ 2) * pN C
      refine le_trans ?_ (mul_le_mul_of_nonneg_left hN (by positivity))
      --> ⊢ (a + pz C * b) ^ 2 ≤ (a ^ 2 / pJ C ^ 2 + pnu C * b ^ 2) * (pJ C ^ 2 + pz C ^ 2 / pnu C)
      refine (le_add_of_nonneg_right (b := (a * pz C - pnu C * pJ C ^ 2 * b) ^ 2 / (pnu C * pJ C ^ 2)) (by positivity)).trans_eq ?_
      --> ⊢ (a + pz C * b) ^ 2 + (a * pz C - pnu C * pJ C ^ 2 * b) ^ 2 / (pnu C * pJ C ^ 2) = …
      field_simp; /-> ⊢ (a + pz C * b) ^ 2 * pnu C * pJ C ^ 2 + (a * pz C - b * pnu C * pJ C ^ 2) ^ 2 = (a ^ 2 + b ^ 2 * pnu C * pJ C ^ 2) * (pnu C * pJ C ^ 2 + pz C ^ 2) -/ ring
  --> cs : (SP fun i j => rdm₂ ψ i j (un (xx C P)) (un (xx C P)) / pN C) ≤ SP fun i j => rdm₂ ψ i j (un (tt C P)) (un (tt C P)) / pJ C ^ 2 + pnu C * rdm₂ ψ i j (un (ff C P)) (un (ff C P))
  have cs : PF ψ (xx C P) / pN C ≤ PF ψ (tt C P) / pJ C ^ 2 + pnu C * PF ψ (ff C P) := by
    simpa only [PF, SP, sum_add_distrib, sum_div, mul_sum] using cs
  have e (s x) := av_eq hC s P x
  --> e : ∀ (s : ℕ) (x : Space), av C s P x = (act (xx C P) (pr C 1 7 P) x / √(pN C) + (2 * ↑s - 1) * √(pnu C / 2) * pr C 1 7 P x) / √0.99982
  generalize act (xx C P) (pr C 1 7 P) = g at q e
  --> g : Space → ℝ;  q : ∑ i, rdm₁ ψ i g g - pxx C ≤ PF ψ (xx C P)
  --> e : ∀ (s : ℕ) (x : Space), av C s P x = (g x / √(pN C) + (2 * ↑s - 1) * √(pnu C / 2) * pr C 1 7 P x) / √0.99982
  have s0 := sqrt_pos.2 N0
  --> s0 : 0 < √(pN C)
  have t0 : 0 < √0.99982 := by positivity
  have rg : Rapid g := by
    have : g = fun x => √(pN C) * (√0.99982 * av C 0 P x + √(pnu C / 2) * pr C 1 7 P x) := by
      funext x; rw [e]; push_cast; generalize √0.99982 = t at t0; generalize √(pnu C / 2) = n; field_simp; /-> x : Space;  t : ℝ;  t0 : 0 < t;  n : ℝ  ⊢ g x = g x + √(pN C) * (2 * 0 - 1) * n * pr C 1 7 P x + √(pN C) * n * pr C 1 7 P x -/ ring
    have r := rapid_av C 0 P
    --> r : Rapid (av C 0 P)
    rw [this]; /-> ⊢ Rapid fun x => √(pN C) * (√0.99982 * av C 0 P x + √(pnu C / 2) * pr C 1 7 P x) -/ fun_prop
  have k := sum_le_sum (s := univ) fun i _ => le1 hψ ((lift_ip rψ i (rapid_av C 0 P) (rapid_av C 1 P)).const_mul 0.99982)
    (((lift_ip rψ i rg rg).div_const (pN C)).sub ((lift_ip rψ i rφ rφ).const_mul (pnu C / 2))) fun u hu => by
      --> i : Fin 10;  x✝ : i ∈ univ;  u : Space → ℝ;  hu : Test u
      --> ⊢ 0.99982 * (ip (av C 0 P) u * ip (av C 1 P) u) ≤ ip g u * ip g u / pN C - pnu C / 2 * (ip (pr C 1 7 P) u * ip (pr C 1 7 P) u)
      have ru : Rapid u := by fun_prop
      have (s : ℕ) : ip (av C s P) u = 1 / √(pN C) / √0.99982 * ip g u + (2 * (s : ℝ) - 1) * √(pnu C / 2) / √0.99982 * ip (pr C 1 7 P) u :=
        ((((HJ.self (rg.mul_slow ru.slow).integrable).mul _).add ((HJ.self (rφ.mul_slow ru.slow).integrable).mul _)).congr fun x => by rw [e]; ring).2
      rw [this, this]; push_cast
      --> ⊢ 0.99982 * ((1 / √(pN C) / √0.99982 * ip g u + (2 * 0 - 1) * √(pnu C / 2) / √0.99982 * ip (pr C 1 7 P) u) * (1 / √(pN C) / √0.99982 * ip g u + (2 * 1 - 1) * √(pnu C / 2) / √0.99982 * ip (pr C 1 7 P) u)) ≤ …
      have al {t s n T S M : ℝ} (a b : ℝ) (t0 : 0 < t) (s0 : 0 < s) (ht : t ^ 2 = T) (hs : s ^ 2 = S) (hn : n ^ 2 = M) :
          T * ((1 / s / t * a + (2 * 0 - 1) * n / t * b) * (1 / s / t * a + (2 * 1 - 1) * n / t * b)) ≤ a * a / S - M * (b * b) := by
        subst ht hs hn; apply le_of_eq; field_simp; /-> ⊢ (a + s * (2 * 0 - 1) * n * b) * (a + s * n * b * (2 - 1)) = a ^ 2 - s ^ 2 * n ^ 2 * b ^ 2 -/ ring
      exact al _ _ t0 s0 (sq_sqrt (by norm_num)) (sq_sqrt N0.le) (sq_sqrt (by positivity))
  --> k : ∑ i, 0.99982 * rdm₁ ψ i (av C 0 P) (av C 1 P) ≤ ∑ i, (rdm₁ ψ i g g / pN C - pnu C / 2 * rdm₁ ψ i (pr C 1 7 P) (pr C 1 7 P))
  simp only [sum_sub_distrib, ← mul_sum, ← sum_div] at k
  --> k : 0.99982 * ∑ i, rdm₁ ψ i (av C 0 P) (av C 1 P) ≤ (∑ i, rdm₁ ψ i g g) / pN C - pnu C / 2 * ∑ i, rdm₁ ψ i (pr C 1 7 P) (pr C 1 7 P)
  have q := div_le_div_of_nonneg_right q N0.le
  --> q : (∑ i, rdm₁ ψ i g g - pxx C) / pN C ≤ PF ψ (xx C P) / pN C
  rw [sub_div] at q
  --> q : (∑ i, rdm₁ ψ i g g) / pN C - pxx C / pN C ≤ PF ψ (xx C P) / pN C
  unfold XP; /-> ⊢ 0.99982 * ∑ i, rdm₁ ψ i (av C 0 P) (av C 1 P) - pxx C / pN C ≤ PF ψ (tt C P) / pJ C ^ 2 -/ linarith only [q, k, cs, mul_le_mul_of_nonneg_left p n0.le]
lemma psig_nn (F : ManyP.Facts) (y : ℝ) : 0 ≤ psig y := by
  have := (F.1 0 two_pos).1; have := (F.1 1 one_lt_two).1; have := F.2.2.2.1.1
  --> this✝¹ : 0 < pJ 0;  this✝ : 0 < pJ 1;  this : 0 ≤ pG
  unfold psig; /-> ⊢ 0 ≤ min (pG * pS y ^ 2 / (pJ 0 * pJ 1)) 1 -/ positivity
lemma psig_anti (F : ManyP.Facts) {y z : ℝ} (h : y ≤ z) : psig z ≤ psig y := by
  have := (F.1 0 two_pos).1; have := (F.1 1 one_lt_two).1; have := F.2.2.2.1.1
  --> this✝¹ : 0 < pJ 0;  this✝ : 0 < pJ 1;  this : 0 ≤ pG
  have c {i j} (hi : i ∈ range 3) (hj : j ∈ range 3) : 0 ≤ pco 0 0 i * pco 1 0 j * gvol (pex 0 0 i + pex 1 0 j) :=
    mul_nonneg (mul_nonneg (F.2.1 0 two_pos i (mem_range.1 hi)) (F.2.1 1 one_lt_two j (mem_range.1 hj))) (by unfold gvol; /-> i j : ℕ;  hi : i ∈ range 3;  hj : j ∈ range 3  ⊢ 0 ≤ √(π / (pex 0 0 i + pex 1 0 j)) ^ 3 -/ positivity)
  have a : 0 ≤ pS z := sum_nonneg fun i hi => sum_nonneg fun j hj => mul_nonneg (c hi hj) (exp_pos _).le
  have b : pS z ≤ pS y := sum_le_sum fun i hi => sum_le_sum fun j hj => mul_le_mul_of_nonneg_left (exp_le_exp.2 (mul_le_mul_of_nonpos_left h (neg_nonpos.2 (by
    --> i : ℕ;  hi : i ∈ range 3;  j : ℕ;  hj : j ∈ range 3
    --> ⊢ 0 ≤ pex 0 0 i * pex 1 0 j / (pex 0 0 i + pex 1 0 j)
    have := pex_pos 0 0 i; have := pex_pos 1 0 j; positivity)))) (c hi hj)
  unfold psig; /-> ⊢ min (pG * pS z ^ 2 / (pJ 0 * pJ 1)) 1 ≤ min (pG * pS y ^ 2 / (pJ 0 * pJ 1)) 1 -/ gcongr
lemma rem_ok (F : ManyP.Facts) (hψ : Test ψ) (hP : Pauli 5 ψ) (h1 : ∫ x, ψ x ^ 2 = 1) (P Q : Space) :
    XP ψ 0 P + XP ψ 1 Q - psig (‖Q - P‖ ^ 2) * (pXm 0 + pXm 1) ≤ SP fun i j => ∫ x, wr ‖x i - x j‖ * ψ x ^ 2 := by
  have rψ : Rapid ψ := by fun_prop
  have a : _ ≤ SP fun i j => ∫ x, wr ‖x i - x j‖ * ψ x ^ 2 := SP_le fun i j h => le2 hψ ((((lift_ip2 rψ h (rapid_tt 0 P) (rapid_tt 0 P)).div_const (pJ 0 ^ 2)).add ((lift_ip2 rψ h (rapid_tt 1 Q) (rapid_tt 1 Q)).div_const (pJ 1 ^ 2))).const_mul (1 - psig (‖Q - P‖ ^ 2)))
    ((Slice.several ![i, j] h).lifts_mean rψ (weight_wr 0 1)) fun u hu => pair_ok F P Q hu
  --> a : (SP fun i j => (1 - psig (‖Q - P‖ ^ 2)) * (rdm₂ ψ i j (un (tt 0 P)) (un (tt 0 P)) / pJ 0 ^ 2 + rdm₂ ψ i j (un (tt 1 Q)) (un (tt 1 Q)) / pJ 1 ^ 2)) ≤ SP fun i j => ∫ (x : Config 10), wr ‖x i - x j‖ * ψ x ^ 2
  have a : (1 - psig (‖Q - P‖ ^ 2)) * (PF ψ (tt 0 P) / pJ 0 ^ 2 + PF ψ (tt 1 Q) / pJ 1 ^ 2) ≤ SP fun i j => ∫ x, wr ‖x i - x j‖ * ψ x ^ 2 := by
    simpa only [PF, SP, sum_add_distrib, ← sum_div, ← mul_sum] using a
  have m (C P) : XP ψ C P ≤ pXm C := by
    have := ((OB.prod (rapid_av C 0 P) (rapid_av C 1 P)).mono (fun u _ => neg_le_neg (le_abs_self _)) le_rfl).lift hψ hP h1 fun i => (lift_ip rψ i (rapid_av C 0 P) (rapid_av C 1 P)).neg
    --> this : 0 ≤ ∑ i, -rdm₁ ψ i (av C 0 P) (av C 1 P) + 2 * (uroot (ip (av C 0 P) (av C 0 P)) * uroot (ip (av C 1 P) (av C 1 P)))
    rw [ip_av, ip_av, sum_neg_distrib] at this
    --> this : 0 ≤ -∑ x, rdm₁ ψ x (av C 0 P) (av C 1 P) + 2 * (uroot (avnorm C 0) * uroot (avnorm C 1))
    unfold XP pXm; /-> ⊢ 0.99982 * ∑ i, rdm₁ ψ i (av C 0 P) (av C 1 P) - pxx C / pN C ≤ 2 * 0.99982 * (uroot (avnorm C 0) * uroot (avnorm C 1)) - pxx C / pN C -/ linarith only [this]
  linarith only [a, mul_le_mul_of_nonneg_left (add_le_add (m 0 P) (m 1 Q)) (psig_nn F (‖Q - P‖ ^ 2)),
    mul_le_mul_of_nonneg_left (add_le_add (XP_le F hψ hP h1 two_pos P) (XP_le F hψ hP h1 one_lt_two Q)) (show 0 ≤ 1 - psig (‖Q - P‖ ^ 2) from sub_nonneg.2 (min_le_right ..))]
end LB
end
end

-- Module ManyE
section
noncomputable section
namespace LB
open QM MeasureTheory Finset Real Numerics
set_option maxHeartbeats 400000

def mol (P : ℕ → Space) : Particles 10 := molecule 10 5 [(5, P 0), (3, P 1), (1, P 2)]
lemma mol_pot (P : ℕ → Space) (x : Config 10) : (mol P).potential x = ∑ i, ∑ j ∈ Iio i, 1 / ‖x i - x j‖ - ∑ i, ∑ A ∈ range 3, oZ A / ‖x i - P A‖ + (15 / ‖P 0 - P 1‖ + 5 / ‖P 0 - P 2‖ + 3 / ‖P 1 - P 2‖) := by
  simp only [mol, molecule, coulomb, nuclearRepulsion, List.map, List.sum_cons, List.sum_nil, sum_sub_distrib, sum_range_succ, range_zero, sum_empty, oZ]
  --> ⊢ ∑ x_1, ∑ j < x_1, 1 / ‖x x_1 - x j‖ - ∑ x_1, (5 / ‖x x_1 - P 0‖ + (3 / ‖x x_1 - P 1‖ + (1 / ‖x x_1 - P 2‖ + 0))) + (5 * 3 / ‖P 0 - P 1‖ + (5 * 1 / ‖P 0 - P 2‖ + 0) + (3 * 1 / ‖P 1 - P 2‖ + 0 + (0 + 0))) = ∑ x_1, ∑ j < x_1, 1 / ‖x x_1 - x j‖ - ∑ i, (0 + (5 - 2 * ↑0) / ‖x i - P 0‖ + (5 - 2 * ↑1) / ‖x i - P 1‖ + (5 - 2 * ↑2) / ‖x i - P 2‖) + …
  norm_num [add_assoc]
def kin (ψ : Config 10 → ℝ) : ℝ := (∑ i, ∫ x, gradSqOf i ψ x) / 2
variable {ψ : Config 10 → ℝ}
lemma mol_en (P : ℕ → Space) (h : Test ψ) : (mol P).energy ψ = kin ψ + ∫ x, (mol P).potential x * ψ x ^ 2 := by
  rw [energy_eq (S := mol P) (regular_molecule ..).weight h.trial, kin, sum_div]; /-> ⊢ ∑ i, (∫ (x : Config 10), gradSqOf i ψ x) / (2 * (mol P).mass i) + … = ∑ i, (∫ (x : Config 10), gradSqOf i ψ x) / 2 + ∫ (x : Fin 10 → Space), (mol P).potential x * ψ x ^ 2 -/ simp only [mol, molecule, mul_one]
lemma SP_all {f : Fin 10 → Fin 10 → ℝ} (h : ∀ i j, i ≠ j → 0 ≤ f i j) : SP (fun i j => f j i) ≤ ∑ i, ∑ j ∈ Iio i, f i j := by
  rw [sum_comm' (t' := univ) (s' := Ioi) (by simp)]
  --> ⊢ (SP fun i j => f j i) ≤ ∑ y, ∑ x > y, f x y
  refine (sum_le_sum fun i hi => sum_le_sum_of_subset_of_nonneg (t := Ioi i) ?_ fun j hj _ => h j i (mem_Ioi.1 hj).ne').trans
    (sum_le_sum_of_subset_of_nonneg (subset_univ _) fun i _ _ => sum_nonneg fun j hj => h j i (mem_Ioi.1 hj).ne')
  --> i : Fin 10;  hi : i ∈ {i | spin 5 i = 0}  ⊢ {j | spin 5 j = 1 ∧ j ≠ i} ⊆ Ioi i
  revert i; /-> ⊢ ∀ i ∈ {i | spin 5 i = 0}, {j | spin 5 j = 1 ∧ j ≠ i} ⊆ Ioi i -/ decide
def con0 : ℝ := 5 * ∑ s ∈ range (gn 6), gc 6 s * of0 s ^ 2 + (oC 0 0 0 + oC 1 1 0 + oC 2 2 0) / 2 + 0.0009 + 9.9982 * (ocs 0 + ocs 1 + ocs 2) + opc 0 + opc 1 + pxx 0 / pN 0 + pxx 1 / pN 1
lemma many (O : ManyO.Facts) (F : ManyP.Facts) (P : ℕ → Space) (n0 : P 0 ≠ P 2) (n1 : P 1 ≠ P 2) {k E : ℝ}
    (h : OB (fun u => Af k u u - atm 0 0 (P 0) u - atm 1 1 (P 1) u - Wf (GV 2 (P 2)) u u) (E + gv 4 (‖P 0 - P 2‖ ^ 2) + gv 5 (‖P 1 - P 2‖ ^ 2))) (s : (mol P).IsState ψ) :
    -con0 - 0.99982 * (10 * k + 2 * E) + 15 / ‖P 0 - P 1‖ - (oC 0 1 (‖P 0 - P 1‖ ^ 2) + psig (‖P 0 - P 1‖ ^ 2) * (pXm 0 + pXm 1)) ≤ (mol P).energy ψ := by
  have hψ : Test ψ := (Energy.test s)
  obtain ⟨-, -, hP, h1⟩ := s
  --> hP : (mol P).Allowed ψ;  h1 : ∫ (x : Fin 10 → Space), ψ x ^ 2 = 1
  have rψ : Rapid ψ := by fun_prop
  have M {V : Config 10 → ℝ} (w : Weight V) := HJ.self (f := fun x => V x * ψ x ^ 2) (by have := hψ.trial; /-> V : Config 10 → ℝ;  w : Weight V;  this : Trial ψ  ⊢ Integrable (fun x => V x * ψ x ^ 2) volume -/ fun_prop)
  --> M : ∀ {V : Config 10 → ℝ}, Weight V → HJ (fun x => V x * ψ x ^ 2) (∫ (x : Config 10), V x * ψ x ^ 2)
  have N : HJ (fun x => ψ x ^ 2) 1 := ⟨by simpa using (M (.const 1)).1, h1⟩
  have wG (A) (i : Fin 10) : Weight fun x : Config 10 => GV A (P A) (x i) :=
    (slow_bdd (f := fun x : Config 10 => GV A (P A) (x i)) ((gv_cont A).measurable.comp (by fun_prop)) (gv A 0) fun x => by
      --> A : ℕ;  i : Fin 10;  x : Config 10  ⊢ |GV A (P A) (x i)| ≤ gv A 0
      rw [GV, abs_of_nonneg (gv_nn ..)]; exact gv_anti _ (sq_nonneg _)).weight
  have wH (A) (i : Fin 10) : Weight fun x : Config 10 => 1 / ‖x i - P A‖ ^ 2 := by fun_prop
  have pot := ((N.mul (-(5 * ∑ s ∈ range (gn 6), gc 6 s * of0 s ^ 2) - (∑ A ∈ range 3, ∑ B ∈ range 3, oC A B (‖P A - P B‖ ^ 2)) / 2 - 0.0009 - 9.9982 * ∑ A ∈ range 3, ocs A + (15 / ‖P 0 - P 1‖ + 5 / ‖P 0 - P 2‖ + 3 / ‖P 1 - P 2‖))).add
    (show HJ (fun x => SP fun i j => wr ‖x i - x j‖ * ψ x ^ 2) (SP fun i j => ∫ x, wr ‖x i - x j‖ * ψ x ^ 2) from HJ.sum _ fun i => HJ.sum _ fun j => M (weight_wr i j))).le
    ((M (V := (mol P).potential) (regular_molecule ..).weight).add (HJ.sum univ fun i => HJ.sum (range 3) fun A => ((M (wG A i)).mul 0.99982).add ((M (wH A i)).mul (0.0000025 * oZ A)))) (by
      have : ∀ᵐ x : Config 10, ∀ i A, x i ≠ P A := ae_all_iff.2 fun i => ae_all_iff.2 fun A => ae_particle (p := fun y => y ≠ P A) (volume.ae_ne _) i
      filter_upwards [this, ae_distinct] with x a b
      --> x : Config 10;  a : ∀ (i : Fin 10) (A : ℕ), x i ≠ P A;  b : ∀ (i j : Fin 10), i ≠ j → x i ≠ x j
      --> ⊢ ((-(5 * ∑ s ∈ range (gn 6), gc 6 s * of0 s ^ 2) - (∑ A ∈ range 3, ∑ B ∈ range 3, oC A B (‖P A - P B‖ ^ 2)) / 2 - 9e-4 - 9.9982 * ∑ A ∈ range 3, ocs A + (15 / ‖P 0 - P 1‖ + 5 / ‖P 0 - P 2‖ + 3 / ‖P 1 - P 2‖)) * ψ x ^ 2 + SP fun i j => wr ‖x i - x j‖ * ψ x ^ 2) ≤ (mol P).potential x * ψ x ^ 2 + ∑ i, ∑ i_1 ∈ range 3, (0.99982 * (GV i_1 (P i_1) (x i) * ψ x ^ 2) + 25e-7 * oZ i_1 * (1 / ‖x i - P i_1‖ ^ 2 * ψ x ^ 2))
      have o := ons O P x a
      --> o : -(5 * ∑ s ∈ range (gn 6), gc 6 s * of0 s ^ 2) - (∑ A ∈ range 3, ∑ B ∈ range 3, oC A B (‖P A - P B‖ ^ 2)) / 2 ≤ ∑ i, ∑ j < i, gv 6 (‖x i - x j‖ ^ 2) + ∑ i, ∑ A ∈ range 3, (0.99982 * GV A (P A) (x i) + 25e-7 * oZ A * (1 / ‖x i - P A‖ ^ 2) + 0.99982 * ocs A - oZ A / ‖x i - P A‖)
      have w := SP_all (f := fun i j => wr ‖x i - x j‖) fun i j h => (ker_ok F two_pos (norm_pos_iff.2 (sub_ne_zero.2 (b i j h)))).1
      --> w : (SP fun i j => wr ‖x j - x i‖) ≤ ∑ i, ∑ j < i, wr ‖x i - x j‖
      rw [show (fun i j => wr ‖x j - x i‖) = fun i j => wr ‖x i - x j‖ from by funext i j; rw [norm_sub_rev]] at w
      --> w : (SP fun i j => wr ‖x i - x j‖) ≤ ∑ i, ∑ j < i, wr ‖x i - x j‖
      have c : ∑ i : Fin 10, ∑ j ∈ Iio i, (0.00002 : ℝ) = 0.0009 := by simp [Fin.sum_univ_succ]; /-> ⊢ 2e-5 + ((1 + 1) * 2e-5 + ((1 + 1 + 1) * 2e-5 + ((1 + 1 + 1 + 1) * 2e-5 + ((1 + 1 + 1 + 1 + 1) * 2e-5 + ((1 + 1 + 1 + 1 + 1 + 1) * 2e-5 + ((1 + 1 + 1 + 1 + 1 + 1 + 1) * 2e-5 + ((1 + 1 + 1 + 1 + 1 + 1 + 1 + 1) * 2e-5 + (1 + 1 + 1 + 1 + 1 + 1 + 1 + 1 + 1) * 2e-5))))))) = 9e-4 -/ norm_num
      conv_rhs at w => simp only [wr, sum_sub_distrib, sum_add_distrib]; rw [c]
      --> w : (SP fun i j => wr ‖x i - x j‖) ≤ ∑ x_1, ∑ x_2 < x_1, 1 / ‖x x_1 - x x_2‖ + 9e-4 - ∑ x_1, ∑ x_2 < x_1, gv 6 (‖x x_1 - x x_2‖ ^ 2)
      simp only [SP, ← mul_assoc _ _ (ψ x ^ 2), ← add_mul, ← sum_mul]
      --> ⊢ (… + … + ∑ i with spin 5 i = 0, ∑ i_1 with spin 5 i_1 = 1 ∧ i_1 ≠ i, wr ‖x i - x i_1‖) * ψ x ^ 2 ≤ ((mol P).potential x + ∑ i, ∑ i_1 ∈ range 3, (0.99982 * GV i_1 (P i_1) (x i) + 25e-7 * oZ i_1 * (1 / ‖x i - P i_1‖ ^ 2))) * ψ x ^ 2
      refine mul_le_mul_of_nonneg_right ?_ (sq_nonneg _)
      --> ⊢ … + … ≤ (mol P).potential x + …
      rw [mol_pot]
      --> ⊢ … ≤ ∑ i, ∑ j < i, 1 / ‖x i - x j‖ - ∑ i, ∑ A ∈ range 3, oZ A / ‖x i - P A‖ + (15 / ‖P 0 - P 1‖ + 5 / ‖P 0 - P 2‖ + 3 / ‖P 1 - P 2‖) + …
      simp only [sum_add_distrib, sum_sub_distrib, ← mul_sum _ _ (0.99982 : ℝ), sum_const, card_univ, Fintype.card_fin, nsmul_eq_mul, Nat.cast_ofNat] at o ⊢
      --> o : … ≤ … + (0.99982 * ∑ i, ∑ i_1 ∈ range 3, GV i_1 (P i_1) (x i) + ∑ x_1, ∑ x_2 ∈ range 3, 25e-7 * oZ x_2 * (1 / ‖x x_1 - P x_2‖ ^ 2) + 0.99982 * (10 * ∑ i ∈ range 3, ocs i) - ∑ x_1, ∑ x_2 ∈ range 3, oZ x_2 / ‖x x_1 - P x_2‖)
      --> ⊢ … ≤ … + (0.99982 * ∑ i, ∑ i_1 ∈ range 3, GV i_1 (P i_1) (x i) + ∑ x_1, ∑ x_2 ∈ range 3, 25e-7 * oZ x_2 * (1 / ‖x x_1 - P x_2‖ ^ 2))
      unfold SP at w; /-> w : ∑ i with spin 5 i = 0, ∑ j with spin 5 j = 1 ∧ j ≠ i, (fun i j => wr ‖x i - x j‖) i j ≤ … -/ linarith only [o, w])
  have T (i : Fin 10) : (Slice.one i).Lifts ψ (fun u => ∫ y, gradSq u y) (∫ x, gradSqOf i ψ x) := by
    simpa only [one_mul] using lifts_gradSq hψ i (Weight.const 1)
  have H (A) := sum_le_sum (s := univ) fun i _ => show ∫ x, 1 / ‖x i - P A‖ ^ 2 * ψ x ^ 2 ≤ _ from
    le1 hψ ((Slice.one i).lifts_mean rψ (Hardy.weight (P A)).2) ((T i).const_mul 4) fun u hu => hardy hu _
  --> H : ∀ (A : ℕ), ∑ i, ∫ (x : Config 10), 1 / ‖x i - P A‖ ^ 2 * ψ x ^ 2 ≤ ∑ i, 4 * ∫ (x : Config 10), gradSqOf i ψ x
  have W (A) (i : Fin 10) : (Slice.one i).Lifts ψ _ (∫ x, GV A (P A) (x i) * ψ x ^ 2) := (Slice.one i).lifts_mean rψ (slow_GV A (P A)).weight
  --> W : ∀ (A : ℕ) (i : Fin 10), (Slice.one i).Lifts ψ (fun u => ∫ (y : Space), GV A (P A) y * u y ^ 2) (∫ (x : Config 10), GV A (P A) (x i) * ψ x ^ 2)
  have R (A) (i : Fin 10) := lift_ip rψ i (rapid_av A 0 (P A)) (rapid_av A 1 (P A))
  --> R : ∀ (A : ℕ) (i : Fin 10), (Slice.one i).Lifts ψ (fun u => ip (av A 0 (P A)) u * ip (av A 1 (P A)) u) (rdm₁ ψ i (av A 0 (P A)) (av A 1 (P A)))
  have L (i) := (((((T i).div_const 2).add (((Slice.one i).lifts_sq rψ).const_mul k)).sub ((W 0 i).sub (R 0 i))).sub ((W 1 i).sub (R 1 i))).sub (W 2 i)
  have b := OB.lift (L := L) (h.mono (fun u _ => by
    --> u : Space → ℝ;  x✝ : Trial u
    --> ⊢ Af k u u - atm 0 0 (P 0) u - atm 1 1 (P 1) u - Wf (GV 2 (P 2)) u u ≤ ((∫ (y : Space), gradSq u y) / 2 + k * ∫ (y : Space), u y ^ 2) - ((∫ (y : Space), GV 0 (P 0) y * u y ^ 2) - ip (av 0 0 (P 0)) u * ip (av 0 1 (P 0)) u) - ((∫ (y : Space), GV 1 (P 1) y * u y ^ 2) - ip (av 1 0 (P 1)) u * ip (av 1 1 (P 1)) u) - ∫ (y : Space), GV 2 (P 2) y * u y ^ 2
    simp only [Af, Tf, atm, Wf, ip, gradSq, sq, one_mul, ← sum_div, integral_div, le_refl]) le_rfl) hψ hP h1
  --> b : 0 ≤ ∑ i, (((∫ (x : Config 10), gradSqOf i ψ x) / 2 + k * ∫ (x : Config 10), ψ x ^ 2) - ((∫ (x : Config 10), GV 0 (P 0) (x i) * ψ x ^ 2) - rdm₁ ψ i (av 0 0 (P 0)) (av 0 1 (P 0))) - ((∫ (x : Config 10), GV 1 (P 1) (x i) * ψ x ^ 2) - rdm₁ ψ i (av 1 0 (P 1)) (av 1 1 (P 1))) - ∫ (x : Config 10), GV 2 (P 2) (x i) * ψ x ^ 2) + 2 * (E + gv 4 (‖P 0 - P 2‖ ^ 2) + gv 5 (‖P 1 - P 2‖ ^ 2))
  have r := rem_ok F hψ hP h1 (P 0) (P 1)
  --> r : XP ψ 0 (P 0) + XP ψ 1 (P 1) - psig (‖P 1 - P 0‖ ^ 2) * (pXm 0 + pXm 1) ≤ SP fun i j => ∫ (x : Config 10), wr ‖x i - x j‖ * ψ x ^ 2
  have f0 := oF_ok O two_pos (norm_pos_iff.2 (sub_ne_zero.2 n0))
  --> f0 : oF 0 (‖P 0 - P 2‖ ^ 2) ≤ oZ 0 / ‖P 0 - P 2‖ + opc 0
  have f1 := oF_ok O one_lt_two (norm_pos_iff.2 (sub_ne_zero.2 n1))
  --> f1 : oF 1 (‖P 1 - P 2‖ ^ 2) ≤ oZ 1 / ‖P 1 - P 2‖ + opc 1
  have sy (A B) : oC A B (‖P A - P B‖ ^ 2) = oC B A (‖P B - P A‖ ^ 2) := by simp only [oC, oC1_sy _ A B, norm_sub_rev (P A)]
  have z0 : oZ 0 = 5 := by norm_num [oZ]
  have z1 : oZ 1 = 3 := by norm_num [oZ]
  have z2 : oZ 2 = 1 := by norm_num [oZ]
  have s3 (f : ℕ → ℝ) : ∑ A ∈ range 3, f A = f 0 + f 1 + f 2 := by simp [sum_range_succ]
  rw [norm_sub_rev] at r
  --> r : XP ψ 0 (P 0) + XP ψ 1 (P 1) - psig (‖P 0 - P 1‖ ^ 2) * (pXm 0 + pXm 1) ≤ …
  simp only [s3, sum_add_distrib, sum_sub_distrib, ← mul_sum, ← sum_div, h1, sum_const, card_univ, Fintype.card_fin, nsmul_eq_mul, Nat.cast_ofNat, z0, z1, z2, oF, XP, sy 1 0, sy 2 0, sy 2 1,
    sub_self, norm_zero, zero_pow two_ne_zero, Nat.reduceAdd] at pot H b r f0 f1
  --> r : 0.99982 * ∑ i, rdm₁ ψ i (av 0 0 (P 0)) (av 0 1 (P 0)) - pxx 0 / pN 0 + (0.99982 * ∑ i, rdm₁ ψ i (av 1 0 (P 1)) (av 1 1 (P 1)) - pxx 1 / pN 1) - … ≤ …
  --> H : ∀ (A : ℕ), ∑ i, ∫ (x : Config 10), 1 / ‖x i - P A‖ ^ 2 * ψ x ^ 2 ≤ 4 * ∑ i, ∫ (x : Config 10), gradSqOf i ψ x
  --> b : 0 ≤ ((∑ i, ∫ (x : Config 10), gradSqOf i ψ x) / 2 + k * (10 * 1) - ((∑ x, ∫ (x_1 : Config 10), GV 0 (P 0) (x_1 x) * ψ x_1 ^ 2) - ∑ x, rdm₁ ψ x (av 0 0 (P 0)) (av 0 1 (P 0))) - ((∑ x, ∫ (x_1 : Config 10), GV 1 (P 1) (x_1 x) * ψ x_1 ^ 2) - ∑ x, rdm₁ ψ x (av 1 0 (P 1)) (av 1 1 (P 1))) - ∑ x, ∫ (x_1 : Config 10), GV 2 (P 2) (x_1 x) * ψ x_1 ^ 2) + …
  --> f0 : oC 0 2 (‖P 0 - P 2‖ ^ 2) + 2 * 0.99982 * gv 4 (‖P 0 - P 2‖ ^ 2) ≤ 5 / ‖P 0 - P 2‖ + opc 0
  --> f1 : oC 1 2 (‖P 1 - P 2‖ ^ 2) + 2 * 0.99982 * gv 5 (‖P 1 - P 2‖ ^ 2) ≤ 3 / ‖P 1 - P 2‖ + opc 1
  rw [mol_en P hψ, kin, con0]
  --> ⊢ -(5 * ∑ s ∈ range (gn 6), gc 6 s * of0 s ^ 2 + (oC 0 0 0 + oC 1 1 0 + oC 2 2 0) / 2 + 9e-4 + 9.9982 * (ocs 0 + ocs 1 + ocs 2) + opc 0 + opc 1 + pxx 0 / pN 0 + pxx 1 / pN 1) - 0.99982 * (10 * k + 2 * E) + 15 / ‖P 0 - P 1‖ - … ≤ (∑ i, ∫ (x : Config 10), gradSqOf i ψ x) / 2 + ∫ (x : Fin 10 → Space), (mol P).potential x * ψ x ^ 2
  linarith only [pot, H 0, H 1, H 2, b, r, f0, f1]
def Lo (R E : ℝ) : Prop := ∀ P : ℕ → Space, P 0 ≠ P 2 → P 1 ≠ P 2 → ‖P 0 - P 1‖ = R → ∀ ψ, (mol P).IsState ψ → E ≤ (mol P).energy ψ
lemma Lo.scale {R E : ℝ} (h : Lo R E) (hR : 0 < R) (P : ℕ → Space) (n : 0 < ‖P 0 - P 1‖) (n0 : P 0 ≠ P 2) (n1 : P 1 ≠ P 2) (s : (mol P).IsState ψ) :
    R ^ 2 * E ≤ ‖P 0 - P 1‖ ^ 2 * kin ψ + R * (‖P 0 - P 1‖ * ∫ x, (mol P).potential x * ψ x ^ 2) := by
  obtain ⟨t, ht, e⟩ : ∃ t, 0 < t ∧ ‖P 0 - P 1‖ = t * R := ⟨_ / R, div_pos n hR, by field_simp⟩
  have d (x y : Space) : ‖t • x - t • y‖ = t * ‖x - y‖ := by rw [← smul_sub, norm_smul, Real.norm_of_nonneg ht.le]
  obtain ⟨Q, hQ⟩ : ∃ Q : ℕ → Space, ∀ A, P A = t • Q A := ⟨fun A => t⁻¹ • P A, fun A => (smul_inv_smul₀ ht.ne' _).symm⟩
  have reg : Regular (mol Q) := regular_molecule ..
  have a := reg.le_groundEnergy_iff.1 (reg.le_groundEnergy_iff_states.2 (h Q (fun e => n0 (by rw [hQ, hQ, e])) (fun e => n1 (by rw [hQ, hQ, e]))
    (mul_left_cancel₀ ht.ne' (by rw [← e, hQ, hQ, d]))))
  --> a : AtLeast (mol Q) E
  have S (f : Config 10 → ℝ) := similarity (Q := LinearIsometryEquiv.refl ℝ Space) (a := 0) ht f
  simp only [LinearIsometryEquiv.coe_refl, id, add_zero] at S
  --> S : ∀ (f : Config 10 → ℝ), (∫ (x : Config 10), f fun i => t • x i) = (∫ (x : Config 10), f x) / t ^ (10 * 3) ∧ (Test f → Test fun x => f fun i => t • x i) ∧ ∀ (j : Fin 10) (x : Config 10), gradSqOf j (fun x => f fun i => t • x i) x = t ^ 2 * gradSqOf j f fun i => t • x i
  have T := (S ψ).2.1 (Energy.test s)
  --> T : Test fun x => ψ fun i => t • x i
  have a := a _ T fun i j p q x => s.2.2.1 i j p q fun i => t • x i
  --> a : E * ∫ (x : Fin 10 → Space), (ψ fun i => t • x i) ^ 2 ≤ (mol Q).energy fun x => ψ fun i => t • x i
  have p (x : Config 10) : (mol Q).potential x = t * (mol P).potential fun i => t • x i := by
    have (a b : ℝ) : t * (a / (t * b)) = a / b := by rw [← mul_div_assoc, mul_div_mul_left _ _ ht.ne']
    simp only [mol_pot, hQ, d, mul_add, mul_sub, mul_sum, this]
  rw [mol_en _ T, (S fun x => ψ x ^ 2).1, s.2.2.2, kin] at a
  --> a : E * (1 / t ^ (10 * 3)) ≤ (∑ i, ∫ (x : Config 10), gradSqOf i (fun x => ψ fun i => t • x i) x) / 2 + ∫ (x : Fin 10 → Space), (mol Q).potential x * (ψ fun i => t • x i) ^ 2
  simp only [(S ψ).2.2, p, mul_assoc, integral_const_mul] at a
  --> a : E * (1 / t ^ (10 * 3)) ≤ (∑ x, t ^ 2 * ∫ (a : Config 10), gradSqOf x ψ fun i => t • a i) / 2 + t * ∫ (a : Fin 10 → Space), ((mol P).potential fun i => t • a i) * (ψ fun i => t • a i) ^ 2
  rw [(S fun x => (mol P).potential x * ψ x ^ 2).1] at a
  --> a : E * (1 / t ^ (10 * 3)) ≤ … + t * ((∫ (x : Config 10), (mol P).potential x * ψ x ^ 2) / t ^ (10 * 3))
  simp only [fun i => (S (gradSqOf i ψ)).1, ← mul_sum, ← sum_div] at a
  --> a : E * (1 / t ^ (10 * 3)) ≤ t ^ 2 * ((∑ i, ∫ (x : Config 10), gradSqOf i ψ x) / t ^ (10 * 3)) / 2 + …
  have m : 0 < t ^ (10 * 3) := by positivity
  generalize t ^ (10 * 3) = M at a m
  --> M : ℝ;  a : E * (1 / M) ≤ t ^ 2 * (… / M) / 2 + t * (… / M);  m : 0 < M
  rw [e, kin]
  --> ⊢ R ^ 2 * E ≤ (t * R) ^ 2 * ((∑ i, ∫ (x : Config 10), gradSqOf i ψ x) / 2) + R * (t * R * …)
  refine le_of_eq_of_le ?_ ((mul_le_mul_of_nonneg_left a (mul_pos (pow_pos hR 2) m).le).trans_eq ?_) <;> field_simp
end LB
end
end

-- Module Many
def Many.Facts : Prop :=
  ((((((((((5 : ℝ) * (∑ «s» ∈ Finset.range (Numerics.«gn» (6 : ℕ)), ((Numerics.«gc» (6 : ℕ) «s») * ((Numerics.«of0» «s») ^ (2 : ℕ))))) + ((((Numerics.«oC» (0 : ℕ) (0 : ℕ) (0 : ℝ)) + (Numerics.«oC» (1 : ℕ) (1 : ℕ) (0 : ℝ))) + (Numerics.«oC» (2 : ℕ) (2 : ℕ) (0 : ℝ))) / (2 : … (the rest restates the numerics in Lean)
section
noncomputable section
namespace LB
open QM MeasureTheory Finset Real Numerics
set_option maxHeartbeats 200000

theorem lower (G : GF) (O : ManyO.Facts) (F : ManyP.Facts) (M : Many.Facts) (R : Fin 3 → Space) (hR : Function.Injective R) : mLow ≤ energyAt R := by
  obtain ⟨c, X, I, pos, ⟨neg, e0, d0, d1, f0⟩, f1, -⟩ := M
  --> c : 5 * ∑ s ∈ range (gn 6), gc 6 s * of0 s ^ 2 + (oC 0 0 0 + oC 1 1 0 + oC 2 2 0) / 2 + 9e-4 + 9.9982 * (ocs 0 + ocs 1 + ocs 2) + opc 0 + opc 1 + pxx 0 / pN 0 + pxx 1 / pN 1 ≤ mcon
  --> X : pXm 0 + pXm 1 ≤ mX
  --> I : ∀ i < mn, i < shn ∧ sha i 0 = 0 ∧ sha i 1 = 1 ∧ mLow * (2 * ms0 i * mR i - ms0 i ^ 2) ≤ mR i ^ 2 * mE i ∧ mLow * (2 * ms0 i * mR (i + 1) - ms0 i ^ 2) ≤ mR (i + 1) ^ 2 * mE (i + 1)
  --> pos : ∀ i < mn + 1, 0 < mR i;  neg : mLow ≤ 0;  e0 : 0 ≤ mE 0;  d0 : 0 ≤ spD (fari 0 0)
  --> d1 : 0 ≤ spD (fari 1 0);  f0 : mLow ≤ meb kF farE - mpair (mR mn + msh 1 2e-3 6000)
  --> f1 : ∀ i < 6000, mLow ≤ meb kF farE + 15 / (mR mn + msh 1 2e-3 (i + 1)) - mpair (mR mn + msh 1 2e-3 i)
  have c : con0 ≤ mcon := c
  have lo {r k E : ℝ} (h : ∀ P Q S : Space, ‖P - Q‖ = r → OQ k 0 1 2 P Q S (E + gv 4 (‖P - S‖ ^ 2) + gv 5 (‖Q - S‖ ^ 2))) : Lo r (meb k E + 15 / r - mpair r) := by
    intro P n0 n1 e ψ s
    --> P : ℕ → Space;  n0 : P 0 ≠ P 2;  n1 : P 1 ≠ P 2;  e : ‖P 0 - P 1‖ = r;  ψ : (Fin 10 → Space) → ℝ
    --> s : (mol P).IsState ψ  ⊢ meb k E + 15 / r - mpair r ≤ (mol P).energy ψ
    have := many O F P n0 n1 (k := k) (E := E) (by simpa only [OQ, atm2 2 le_rfl] using h _ _ (P 2) e) s
    --> this : -con0 - 0.99982 * (10 * k + 2 * E) + 15 / ‖P 0 - P 1‖ - (oC 0 1 (‖P 0 - P 1‖ ^ 2) + psig (‖P 0 - P 1‖ ^ 2) * (pXm 0 + pXm 1)) ≤ (mol P).energy ψ
    rw [e] at this
    --> this : -con0 - 0.99982 * (10 * k + 2 * E) + 15 / r - (oC 0 1 (r ^ 2) + psig (r ^ 2) * (pXm 0 + pXm 1)) ≤ (mol P).energy ψ
    unfold meb mpair; /-> ⊢ -mcon - 0.99982 * (10 * k + 2 * E) + 15 / r - (oC 0 1 (r ^ 2) + psig (r ^ 2) * mX) ≤ (mol P).energy ψ -/ linarith only [this, c, mul_le_mul_of_nonneg_left X (psig_nn F (r ^ 2))]
  have last : mR mn = spD (fari 0 0) + spD (fari 1 0) := if_neg (lt_irrefl _)
  have far {r} (h : mR mn ≤ r) := lo (r := r) fun P Q S e => far_ok G d0 d1 (by rwa [e, ← last]) S
  --> far : ∀ {r : ℝ}, mR mn ≤ r → Lo r (meb kF farE + 15 / r - mpair r)
  have all (i) : Lo (mR i) (mE i) := by
    unfold mE; split_ifs with h
    --> h : i < mn  ⊢ Lo (mR i) (meb (shk i) (shE i) + 15 / mR i - mpair (mR i))
    · obtain ⟨a, b, c, -⟩ := I i h
      --> a : i < shn;  b : sha i 0 = 0;  c : sha i 1 = 1
      refine lo fun P Q S e => ?_
      --> P Q S : Space;  e : ‖P - Q‖ = mR i
      --> ⊢ OQ (shk i) 0 1 2 P Q S (shE i + gv 4 (‖P - S‖ ^ 2) + gv 5 (‖Q - S‖ ^ 2))
      have := sheet_ok G a (P := P) (Q := Q) (by rw [norm_sub_rev, e]; exact if_pos h) S
      --> this : Good i P Q S
      rwa [Good, b, c] at this
    --> h : ¬i < mn  ⊢ Lo (mR i) (meb kF farE + 15 / mR i - mpair (mR i))
    · exact far (by rw [last, mR, if_neg h])
  let P (A : ℕ) : Space := if A = 0 then R 0 else if A = 1 then R 1 else R 2
  have n0 : P 0 ≠ P 2 := hR.ne (show (0 : Fin 3) ≠ 2 by decide)
  have n1 : P 1 ≠ P 2 := hR.ne (show (1 : Fin 3) ≠ 2 by decide)
  have n : 0 < ‖P 0 - P 1‖ := norm_pos_iff.2 (sub_ne_zero.2 (hR.ne (show (0 : Fin 3) ≠ 1 by decide)))
  rw [show energyAt R = (mol P).groundEnergy from by simp [energyAt, surface, mol, List.ofFn_succ, P]]
  --> ⊢ mLow ≤ (mol P).groundEnergy
  clear_value P
  refine (show Regular (mol P) from regular_molecule ..).le_groundEnergy_iff_states.2 fun ψ s => ?_
  --> ψ : (Fin 10 → Space) → ℝ;  s : (mol P).IsState ψ  ⊢ mLow ≤ (mol P).energy ψ
  have sc (i) (hi : i < mn + 1) := (all i).scale (pos i hi) P n n0 n1 s
  --> sc : ∀ i < mn + 1, mR i ^ 2 * mE i ≤ ‖P 0 - P 1‖ ^ 2 * kin ψ + mR i * (‖P 0 - P 1‖ * ∫ (x : Fin 10 → Space), (mol P).potential x * ψ x ^ 2)
  have fa (h) := far h P n0 n1 rfl ψ s
  --> fa : mR mn ≤ ‖P 0 - P 1‖ → meb kF farE + 15 / ‖P 0 - P 1‖ - mpair ‖P 0 - P 1‖ ≤ (mol P).energy ψ
  have k0 : 0 ≤ kin ψ := div_nonneg (sum_nonneg fun i _ => integral_nonneg fun x => sum_nonneg fun _ _ => sq_nonneg _) two_pos.le
  rw [mol_en P ⟨s.1, s.2.1⟩] at fa ⊢
  --> fa : mR mn ≤ ‖P 0 - P 1‖ → … ≤ kin ψ + ∫ (x : Fin 10 → Space), (mol P).potential x * ψ x ^ 2
  --> ⊢ mLow ≤ kin ψ + ∫ (x : Fin 10 → Space), (mol P).potential x * ψ x ^ 2
  generalize ∫ x, (mol P).potential x * ψ x ^ 2 = V at sc fa ⊢
  --> V : ℝ;  sc : ∀ i < mn + 1, mR i ^ 2 * mE i ≤ ‖P 0 - P 1‖ ^ 2 * kin ψ + mR i * (‖P 0 - P 1‖ * V)
  --> fa : mR mn ≤ ‖P 0 - P 1‖ → meb kF farE + 15 / ‖P 0 - P 1‖ - mpair ‖P 0 - P 1‖ ≤ kin ψ + V
  --> ⊢ mLow ≤ kin ψ + V
  generalize ‖P 0 - P 1‖ = r at sc fa n
  --> r : ℝ;  sc : ∀ i < mn + 1, mR i ^ 2 * mE i ≤ r ^ 2 * kin ψ + mR i * (r * V)
  --> fa : mR mn ≤ r → meb kF farE + 15 / r - mpair r ≤ kin ψ + V;  n : 0 < r
  rcases le_total r (mR 0) with h | h
  --> h : r ≤ mR 0
  · have a := (mul_nonneg (sq_nonneg _) e0).trans (sc 0 (by omega))
    --> a : 0 ≤ r ^ 2 * kin ψ + mR 0 * (r * V)
    refine neg.trans (nonneg_of_mul_nonneg_right ?_ (mul_pos n (pos 0 (by omega))))
    --> ⊢ 0 ≤ r * mR 0 * (kin ψ + V)
    linarith only [a, mul_le_mul_of_nonneg_left h (mul_nonneg n.le k0)]
  --> h : mR 0 ≤ r
  rcases knot mR h mn with h | ⟨i, hi, a, b⟩
  --> h : mR mn ≤ r
  · refine le_trans ?_ (fa h)
    --> ⊢ mLow ≤ meb kF farE + 15 / r - mpair r
    have p := pos mn (by omega)
    --> p : 0 < mR mn
    have nn := msh_nn (c := 1) (h := 0.002) (by norm_num) (by norm_num)
    --> nn : ∀ (i : ℕ), 0 ≤ msh 1 2e-3 i
    have an {i} (h : msh 1 0.002 i ≤ r - mR mn) : mpair r ≤ mpair (mR mn + msh 1 0.002 i) := by
      have : (mR mn + msh 1 0.002 i) ^ 2 ≤ r ^ 2 := pow_le_pow_left₀ (add_nonneg p.le (nn i)) (by linarith only [h]) 2
      exact add_le_add (oC_anti _ _ this) (mul_le_mul_of_nonneg_right (psig_anti F this) ((add_nonneg (F.1 0 two_pos).2.2.2.2.2 (F.1 1 one_lt_two).2.2.2.2.2).trans X))
    rcases msh_knot 1 0.002 (sub_nonneg.2 h) 6000 with h | ⟨i, hi, a, b⟩
    --> h : msh 1 2e-3 6000 ≤ r - mR mn
    · linarith only [an h, f0, show 0 ≤ 15 / r by positivity]
    --> i : ℕ;  hi : i < 6000;  a : msh 1 2e-3 i ≤ r - mR mn;  b : r - mR mn < msh 1 2e-3 (i + 1)
    · linarith only [an a, f1 i hi, div_le_div_of_nonneg_left (a := (15 : ℝ)) (by norm_num) n (show r ≤ mR mn + msh 1 0.002 (i + 1) by linarith only [b])]
  --> i : ℕ;  hi : i < mn;  a : mR i ≤ r;  b : r < mR (i + 1)
  obtain ⟨-, -, -, u, v⟩ := I i hi
  --> u : mLow * (2 * ms0 i * mR i - ms0 i ^ 2) ≤ mR i ^ 2 * mE i
  --> v : mLow * (2 * ms0 i * mR (i + 1) - ms0 i ^ 2) ≤ mR (i + 1) ^ 2 * mE (i + 1)
  have u := mul_le_mul_of_nonneg_left (u.trans (sc i (by omega))) (sub_nonneg.2 b.le)
  --> u : (mR (i + 1) - r) * (mLow * (2 * ms0 i * mR i - ms0 i ^ 2)) ≤ (mR (i + 1) - r) * (r ^ 2 * kin ψ + mR i * (r * V))
  have v := mul_le_mul_of_nonneg_left (v.trans (sc (i + 1) (by omega))) (sub_nonneg.2 a)
  --> v : (r - mR i) * (mLow * …) ≤ (r - mR i) * (r ^ 2 * kin ψ + mR (i + 1) * (r * V))
  have d := sub_pos.2 (a.trans_lt b)
  --> d : 0 < mR (i + 1) - mR i
  refine le_of_mul_le_mul_left ?_ (mul_pos d (pow_pos n 2))
  --> ⊢ (mR (i + 1) - mR i) * r ^ 2 * mLow ≤ (mR (i + 1) - mR i) * r ^ 2 * (kin ψ + V)
  linarith only [u, v, mul_le_mul_of_nonneg_left neg (mul_nonneg d.le (sq_nonneg (r - ms0 i)))]
end LB
end
end

-- Module Upper
def Upper.Facts : Prop :=
  (∀ «p» : ℕ, «p» < (Numerics.«uM») → ((0 : ℝ) < (Numerics.«ue» «p»))) ∧
  (∀ «p» : ℕ, «p» < (Numerics.«uM») → (∀ «q» : ℕ, «q» < (Numerics.«uM») → ((((Numerics.«upp» (Numerics.«upid» «p» «q»)) = «p») ∧ ((Numerics.«upq» (Numerics.«upid» «p» «q»)) = «q»)) ∨ (((Numerics.«upp» … (the rest restates the numerics in Lean)
section
noncomputable section
namespace UB
open QM QM.CI MeasureTheory Finset Real Numerics
set_option maxHeartbeats 200000

def dec (m : ℕ) : Finset ℕ := equivBitIndices m
def enc (A : Finset ℕ) : ℕ := ∑ i ∈ A, 2 ^ i
theorem enc_dec (m) : enc (dec m) = m := equivBitIndices.symm_apply_apply m
theorem dec_enc (A) : dec (enc A) = A := equivBitIndices.apply_symm_apply A
theorem mem_dec {m p} : p ∈ dec m ↔ ubit m p = 1 := by
  simp [dec, ubit, upw, Nat.testBit_eq_decide_div_mod_eq]
theorem bit01 (m p) : ubit m p = 0 ∨ ubit m p = 1 := Nat.mod_two_eq_zero_or_one _
theorem phase_dec (m p) : phase p (dec m) = uph m p := by
  have h : #{q ∈ dec m | q < p} = ∑ q ∈ range p, ubit m q := by
    rw [show {q ∈ dec m | q < p} = {q ∈ range p | ubit m q = 1} by ext; simp [mem_dec, and_comm], card_filter]
    --> ⊢ (∑ i ∈ range p, if ubit m i = 1 then 1 else 0) = ∑ q ∈ range p, ubit m q
    exact sum_congr rfl fun q _ => by rcases bit01 m q with h | h <;> simp [h]
  rw [phase, ← prod_filter, prod_const, h, uph, neg_one_pow_eq_ite]
  --> ⊢ (if Even (∑ q ∈ range p, ubit m q) then 1 else -1) = if (∑ q ∈ range p, ubit m q) % 2 = 0 then 1 else -1
  simp only [Nat.even_iff]
theorem ann_dec (v : Vec) (m p) :
    ann p v (dec m) = if ubit m p = 0 then uph m p * v (dec (m + upw p)) else 0 := by
  rw [ann_apply, phase_dec]
  --> ⊢ (if p ∈ dec m then 0 else uph m p * v (insert p (dec m))) = …
  rcases bit01 m p with h | h
  --> h : ubit m p = 0
  · have n : p ∉ dec m := by simp [mem_dec, h]
    have : enc (insert p (dec m)) = m + upw p := by
      rw [enc, sum_insert n, ← enc, enc_dec, add_comm]; /-> ⊢ m + 2 ^ p = m + upw p -/ rfl
    rw [if_neg n, if_pos h, ← this, dec_enc]
  --> h : ubit m p = 1
  · simp [mem_dec, h]
theorem cre_dec (v : Vec) (m p) :
    cre p v (dec m) = if ubit m p = 0 then 0 else uph m p * v (dec (m - upw p)) := by
  rw [cre_apply, phase_dec]
  --> ⊢ (if p ∈ dec m then uph m p * v ((dec m).erase p) else 0) = …
  rcases bit01 m p with h | h
  --> h : ubit m p = 0
  · simp [mem_dec, h]
  --> h : ubit m p = 1
  · have n : p ∈ dec m := mem_dec.2 h
    have : enc ((dec m).erase p) = m - upw p :=
      Nat.eq_sub_of_add_eq ((sum_erase_add (dec m) (2 ^ ·) n).trans (enc_dec m))
    rw [if_pos n, if_neg (by omega), ← this, dec_enc]

def vec : Vec := ∑ i ∈ range und, udc i • basis (dec (udm i))
theorem vec_dec (F : Upper.Facts) (m) : vec (dec m) = uv m := by
  have e : vec (dec m) = ∑ i ∈ range und, if uht (m % uhp) = i then (if udm i = m then udc i else 0) else 0 := by
    rw [vec, Finset.sum_apply]
    --> ⊢ ∑ c ∈ range und, (udc c • basis (dec (udm c))) (dec m) = …
    refine sum_congr rfl fun i hi => ?_
    --> i : ℕ;  hi : i ∈ range und
    --> ⊢ (udc i • basis (dec (udm i))) (dec m) = if uht (m % uhp) = i then if udm i = m then udc i else 0 else 0
    have := (F.2.2.2.1 i (by simpa using hi)).1
    --> this : uht (udm i % uhp) = i
    by_cases h : udm i = m
    --> h : udm i = m
    · subst h; /-> ⊢ (udc i • basis (dec (udm i))) (dec (udm i)) = if uht (udm i % uhp) = i then if udm i = udm i then udc i else 0 else 0 -/ simp [this, basis]
    --> h : ¬udm i = m
    · have : dec m ≠ dec (udm i) := fun e => h (equivBitIndices.injective e).symm
      simp [basis, h, this]
  rw [e, sum_ite_eq, uv, uhit]
  --> ⊢ (if uht (m % uhp) ∈ range und then if udm (uht (m % uhp)) = m then udc (uht (m % uhp)) else 0 else 0) = if (if uht (m % uhp) < und ∧ udm (uht (m % uhp)) = m then 1 else 0) = 1 then udc (uht (m % uhp)) else 0
  by_cases a : uht (m % uhp) < und <;> by_cases b : udm (uht (m % uhp)) = m <;> simp [a, b]
theorem sub_range (F : Upper.Facts) {i} (hi : i ∈ range und) : dec (udm i) ⊆ range (2 * un) := by
  intro p hp
  --> p : ℕ;  hp : p ∈ dec (udm i)  ⊢ p ∈ range (2 * un)
  have a := (F.2.2.2.1 i (by simpa using hi)).2.1
  --> a : udm i / 2 ^ un < 2 ^ un
  rw [Nat.div_lt_iff_lt_mul (by positivity), ← pow_add, ← two_mul] at a
  --> a : udm i < 2 ^ (2 * un)
  have b : 2 ^ p ≤ udm i := Nat.two_pow_le_of_mem_bitIndices (List.mem_toFinset.1 hp)
  exact mem_range.2 ((Nat.pow_lt_pow_iff_right (by norm_num)).1 (b.trans_lt a))
theorem vec_mem (F : Upper.Facts) : vec ∈ sector (2 * un) (· % 2) 5 5 := by
  refine Submodule.sum_mem _ fun i hi => Submodule.smul_mem _ _ (basis_mem ?_)
  --> i : ℕ;  hi : i ∈ range und
  --> ⊢ dec (udm i) ⊆ range (2 * un) ∧ #(dec (udm i)) = 5 + 5 ∧ #({p ∈ dec (udm i) | p % 2 = 0}) = 5 ∧ #({p ∈ dec (udm i) | p % 2 = 1}) = 5
  obtain ⟨-, -, a, b⟩ := F.2.2.2.1 i (by simpa using hi)
  --> a : (∑ p ∈ range (2 * un), if ubit (udm i) p = 1 ∧ p % 2 = 0 then 1 else 0) = 5
  --> b : (∑ p ∈ range (2 * un), if ubit (udm i) p = 1 ∧ p % 2 = 1 then 1 else 0) = 5
  have c (s) : #{p ∈ dec (udm i) | p % 2 = s} =
      ∑ p ∈ range (2 * un), if ubit (udm i) p = 1 ∧ p % 2 = s then 1 else 0 := by
    rw [← card_filter]; congr 1; ext p
    --> p : ℕ
    --> ⊢ p ∈ {p ∈ dec (udm i) | p % 2 = s} ↔ p ∈ {i_1 ∈ range (2 * un) | ubit (udm i) i_1 = 1 ∧ i_1 % 2 = s}
    simp only [mem_filter, ← mem_dec]
    --> ⊢ p ∈ dec (udm i) ∧ p % 2 = s ↔ p ∈ range (2 * un) ∧ p ∈ dec (udm i) ∧ p % 2 = s
    exact ⟨fun h => ⟨sub_range F hi h.1, h⟩, fun h => h.2⟩
  have a := (c 0).trans a
  --> a : #({p ∈ dec (udm i) | p % 2 = 0}) = 5
  have b := (c 1).trans b
  --> b : #({p ∈ dec (udm i) | p % 2 = 1}) = 5
  refine ⟨sub_range F hi, ?_, a, b⟩
  --> ⊢ #(dec (udm i)) = 5 + 5
  have := card_filter_add_card_filter_not (s := dec (udm i)) (fun p => p % 2 = 0)
  --> this : #({p ∈ dec (udm i) | p % 2 = 0}) + #({a ∈ dec (udm i) | ¬a % 2 = 0}) = #(dec (udm i))
  simp only [Nat.mod_two_not_eq_zero] at this
  --> this : #({p ∈ dec (udm i) | p % 2 = 0}) + #({x ∈ dec (udm i) | x % 2 = 1}) = #(dec (udm i))
  omega
theorem dot_vec (F : Upper.Facts) (w : Vec) :
    dot (2 * un) vec w = ∑ i ∈ range und, udc i * w (dec (udm i)) := by
  rw [vec, map_sum, LinearMap.sum_apply]
  --> ⊢ ∑ d ∈ range und, ((dot (2 * un)) (udc d • basis (dec (udm d)))) w = ∑ i ∈ range und, udc i * w (dec (udm i))
  exact sum_congr rfl fun i hi => by rw [map_smul, LinearMap.smul_apply, dot_basis (sub_range F hi)]; /-> i : ℕ;  hi : i ∈ range und  ⊢ udc i • w (dec (udm i)) = udc i * w (dec (udm i)) -/ rfl
theorem dot_ann {M p} (hp : p ∈ range M) (u v : Vec) : dot M (ann p u) v = dot M u (cre p v) := by
  rw [dot_comm, ← dot_cre (mem_range.1 hp), dot_comm]

def v1 (p : ℕ) : Vec := ∑ q ∈ range (2 * un), (if p % 2 = q % 2 then uh1 (p / 2) (q / 2) else 0) • ann q vec
def v4 (p r s : ℕ) : Vec :=
  ∑ q ∈ range (2 * un), (if p % 2 = q % 2 then uG4 (p / 2) (q / 2) (r / 2) (s / 2) else 0) • ann q vec
def v3 (p r : ℕ) : Vec := ∑ s ∈ range (2 * un), (if r % 2 = s % 2 then (1 : ℝ) else 0) • ann s (v4 p r s)
def v2 (p : ℕ) : Vec := ∑ r ∈ range (2 * un), cre r (v3 p r)
def v0 : Vec := ∑ p ∈ range (2 * un), cre p (v1 p + (2⁻¹ : ℝ) • v2 p)
theorem v0_dec (F : Upper.Facts) (m) : v0 (dec m) = urow m := by
  have h1 (p m) : v1 p (dec m) = uone m p := by
    rw [v1, uone, Finset.sum_apply]
    --> ⊢ ∑ c ∈ range (2 * un), ((if p % 2 = c % 2 then uh1 (p / 2) (c / 2) else 0) • (ann c) vec) (dec m) = ∑ q ∈ range (2 * un), if p % 2 = q % 2 ∧ ubit m q = 0 then uh1 (p / 2) (q / 2) * (uph m q * uv (m + upw q)) else 0
    refine sum_congr rfl fun q _ => ?_
    --> q : ℕ;  x✝ : q ∈ range (2 * un)
    --> ⊢ ((if p % 2 = q % 2 then uh1 (p / 2) (q / 2) else 0) • (ann q) vec) (dec m) = …
    rw [Pi.smul_apply, ann_dec, vec_dec F]
    --> ⊢ (… • if ubit m q = 0 then uph m q * uv (m + upw q) else 0) = …
    by_cases a : p % 2 = q % 2 <;> by_cases b : ubit m q = 0 <;> simp [a, b]
  have h4 (p r s m) : v4 p r s (dec m) = ulast m p r s := by
    rw [v4, ulast, Finset.sum_apply]
    --> ⊢ ∑ c ∈ range (2 * un), ((if p % 2 = c % 2 then uG4 (p / 2) (c / 2) (r / 2) (s / 2) else 0) • (ann c) vec) (dec m) = ∑ q ∈ range (2 * un), if p % 2 = q % 2 ∧ ubit m q = 0 ∧ uhit (m + upw q) = 1 then uG4 (p / 2) (q / 2) (r / 2) (s / 2) * (uph m q * uv (m + upw q)) else 0
    refine sum_congr rfl fun q _ => ?_
    --> q : ℕ;  x✝ : q ∈ range (2 * un)
    --> ⊢ ((if p % 2 = q % 2 then uG4 (p / 2) (q / 2) (r / 2) (s / 2) else 0) • (ann q) vec) (dec m) = …
    rw [Pi.smul_apply, ann_dec, vec_dec F]
    --> ⊢ (… • if ubit m q = 0 then uph m q * uv (m + upw q) else 0) = …
    by_cases a : p % 2 = q % 2 <;> by_cases b : ubit m q = 0 <;>
      by_cases c : uhit (m + upw q) = 1 <;> simp [a, b, c, uv]
  have h3 (p r m) : v3 p r (dec m) = utwo m p r := by
    rw [v3, utwo, Finset.sum_apply]
    --> ⊢ ∑ c ∈ range (2 * un), ((if r % 2 = c % 2 then 1 else 0) • (ann c) (v4 p r c)) (dec m) = ∑ s ∈ range (2 * un), if r % 2 = s % 2 ∧ ubit m s = 0 then uph m s * ulast (m + upw s) p r s else 0
    refine sum_congr rfl fun q _ => ?_
    --> q : ℕ;  x✝ : q ∈ range (2 * un)
    --> ⊢ ((if r % 2 = q % 2 then 1 else 0) • (ann q) (v4 p r q)) (dec m) = if r % 2 = q % 2 ∧ ubit m q = 0 then uph m q * ulast (m + upw q) p r q else 0
    rw [Pi.smul_apply, ann_dec, h4]
    --> ⊢ ((if r % 2 = q % 2 then 1 else 0) • if ubit m q = 0 then uph m q * ulast (m + upw q) p r q else 0) = …
    by_cases a : r % 2 = q % 2 <;> by_cases b : ubit m q = 0 <;> simp [a, b]
  have h2 (p m) : v2 p (dec m) = umid m p := by
    rw [v2, umid, Finset.sum_apply]
    --> ⊢ ∑ c ∈ range (2 * un), (cre c) (v3 p c) (dec m) = ∑ r ∈ range (2 * un), if ubit m r = 0 then 0 else uph m r * utwo (m - upw r) p r
    exact sum_congr rfl fun q _ => by rw [cre_dec, h3]
  rw [v0, urow, Finset.sum_apply]
  --> ⊢ ∑ c ∈ range (2 * un), (cre c) (v1 c + 2⁻¹ • v2 c) (dec m) = ∑ p ∈ range (2 * un), if ubit m p = 0 then 0 else uph m p * (uone (m - upw p) p + umid (m - upw p) p / 2)
  refine sum_congr rfl fun q _ => ?_
  --> q : ℕ;  x✝ : q ∈ range (2 * un)
  --> ⊢ (cre q) (v1 q + 2⁻¹ • v2 q) (dec m) = if ubit m q = 0 then 0 else uph m q * (uone (m - upw q) q + umid (m - upw q) q / 2)
  rw [cre_dec, Pi.add_apply, Pi.smul_apply, h1, h2, smul_eq_mul, inv_mul_eq_div]
theorem element_vec (F : Upper.Facts) (c : ℝ) (h : ℕ → ℕ → ℝ) (g : ℕ → ℕ → ℕ → ℕ → ℝ)
    (hh : ∀ p q, h p q = uh1 (p / 2) (q / 2)) (hg : ∀ p q r s, g p q r s = uG4 (p / 2) (q / 2) (r / 2) (s / 2)) :
    element (2 * un) (· % 2) c h g vec vec = c * dot (2 * un) vec vec + dot (2 * un) vec v0 := by
  rw [element, add_assoc, sum_div, ← sum_add_distrib, v0, map_sum]
  congr 1
  --> ⊢ ∑ x ∈ range (2 * un), (∑ q ∈ range (2 * un), (if x % 2 = q % 2 then h x q else 0) * ((dot (2 * un)) ((ann x) vec)) ((ann q) vec) + (∑ q ∈ range (2 * un), ∑ r ∈ range (2 * un), ∑ s ∈ range (2 * un), (if x % 2 = q % 2 ∧ r % 2 = s % 2 then g x q r s else 0) * ((dot (2 * un)) ((ann r) ((ann x) vec))) ((ann s) ((ann q) vec))) / 2) = ∑ x ∈ range (2 * un), ((dot (2 * un)) vec) ((cre x) (v1 x + 2⁻¹ • v2 x))
  refine sum_congr rfl fun p hp => ?_
  --> p : ℕ;  hp : p ∈ range (2 * un)
  --> ⊢ ∑ q ∈ range (2 * un), (if p % 2 = q % 2 then h p q else 0) * ((dot (2 * un)) ((ann p) vec)) ((ann q) vec) + (∑ q ∈ range (2 * un), ∑ r ∈ range (2 * un), ∑ s ∈ range (2 * un), (if p % 2 = q % 2 ∧ r % 2 = s % 2 then g p q r s else 0) * ((dot (2 * un)) ((ann r) ((ann p) vec))) ((ann s) ((ann q) vec))) / 2 = ((dot (2 * un)) vec) ((cre p) (v1 p + 2⁻¹ • v2 p))
  rw [← dot_ann hp, map_add, map_smul, smul_eq_mul, inv_mul_eq_div]
  --> ⊢ … = ((dot (2 * un)) ((ann p) vec)) (v1 p) + ((dot (2 * un)) ((ann p) vec)) (v2 p) / 2
  congr 1
  --> ⊢ ∑ q ∈ range (2 * un), (if p % 2 = q % 2 then h p q else 0) * ((dot (2 * un)) ((ann p) vec)) ((ann q) vec) = ((dot (2 * un)) ((ann p) vec)) (v1 p)
  · simp only [v1, map_sum, map_smul, smul_eq_mul, hh]
  --> ⊢ (∑ q ∈ range (2 * un), ∑ r ∈ range (2 * un), ∑ s ∈ range (2 * un), (if p % 2 = q % 2 ∧ r % 2 = s % 2 then g p q r s else 0) * ((dot (2 * un)) ((ann r) ((ann p) vec))) ((ann s) ((ann q) vec))) / 2 = ((dot (2 * un)) ((ann p) vec)) (v2 p) / 2
  congr 1
  --> ⊢ ∑ q ∈ range (2 * un), … = …
  rw [sum_comm, v2, map_sum]
  --> ⊢ ∑ y ∈ range (2 * un), ∑ x ∈ range (2 * un), ∑ s ∈ range (2 * un), (if p % 2 = x % 2 ∧ y % 2 = s % 2 then g p x y s else 0) * ((dot (2 * un)) ((ann y) ((ann p) vec))) ((ann s) ((ann x) vec)) = ∑ x ∈ range (2 * un), ((dot (2 * un)) ((ann p) vec)) ((cre x) (v3 p x))
  refine sum_congr rfl fun r hr => ?_
  --> r : ℕ;  hr : r ∈ range (2 * un)
  --> ⊢ ∑ x ∈ range (2 * un), ∑ s ∈ range (2 * un), (if p % 2 = x % 2 ∧ r % 2 = s % 2 then g p x r s else 0) * ((dot (2 * un)) ((ann r) ((ann p) vec))) ((ann s) ((ann x) vec)) = ((dot (2 * un)) ((ann p) vec)) ((cre r) (v3 p r))
  rw [← dot_ann hr, sum_comm]
  --> ⊢ ∑ y ∈ range (2 * un), ∑ x ∈ range (2 * un), (if p % 2 = x % 2 ∧ r % 2 = y % 2 then g p x r y else 0) * … ((ann y) ((ann x) vec)) = ((dot (2 * un)) ((ann r) ((ann p) vec))) (v3 p r)
  simp only [v3, v4, map_sum, map_smul, smul_eq_mul, hg, mul_sum]
  --> ⊢ ∑ x ∈ range (2 * un), ∑ x_1 ∈ range (2 * un), (if p % 2 = x_1 % 2 ∧ r % 2 = x % 2 then uG4 (p / 2) (x_1 / 2) (r / 2) (x / 2) else 0) * … ((ann x) ((ann x_1) vec)) = ∑ x ∈ range (2 * un), ∑ i ∈ range (2 * un), (if r % 2 = x % 2 then 1 else 0) * ((if p % 2 = i % 2 then uG4 (p / 2) (i / 2) (r / 2) (x / 2) else 0) * … ((ann x) ((ann i) vec)))
  refine sum_congr rfl fun s _ => sum_congr rfl fun q _ => ?_
  --> s : ℕ;  x✝¹ : s ∈ range (2 * un);  q : ℕ;  x✝ : q ∈ range (2 * un)
  --> ⊢ (if p % 2 = q % 2 ∧ r % 2 = s % 2 then uG4 (p / 2) (q / 2) (r / 2) (s / 2) else 0) * … ((ann s) ((ann q) vec)) = (if r % 2 = s % 2 then 1 else 0) * ((if p % 2 = q % 2 then uG4 (p / 2) (q / 2) (r / 2) (s / 2) else 0) * … ((ann s) ((ann q) vec)))
  by_cases a : p % 2 = q % 2 <;> by_cases b : r % 2 = s % 2 <;> simp [a, b]

def cen (p : ℕ) : Space := .toLp 2 fun k => ux p k
def bas (p : ℕ) : Orbital := gto (ue p) (cen p) fun _ => 0
def ax (z : ℝ) : Space := !₂[0, 0, z]
def nuc : List (ℝ × Space) := [(5, ax (uz 0)), (3, ax (uz 1)), (1, ax (uz 2))]
theorem hs0 (p q) (f : (Fin 3 → ℕ) → ℝ) :
    hermiteSum (ue p) (cen p) (fun _ => 0) (ue q) (cen q) (fun _ => 0) f = uK p q * f ![0, 0, 0] := by
  simp [hermiteSum, uK, prod_range_succ, cen, mul_assoc]
theorem hc0 (p x y z) : qm_hermite_coulomb p 0 0 0 x y z = boys 0 (p * (x ^ 2 + y ^ 2 + z ^ 2)) := …  -- left out, as it's much like another proof
theorem pcen (p q) (k : Fin 3) : productCentre (ue p) (cen p) (ue q) (cen q) k = uC p q k := rfl
theorem bas_nuc {p q} (h : 0 < ue p + ue q) (z) : ∫ x, 1 / ‖x - ax z‖ * (bas p x * bas q x) = unuc p q z := by
  rw [bas, bas, gto_coulomb h, hs0, hermiteCoulomb_eq, unuc]
  --> ⊢ 2 * π / (ue p + ue q) * (uK p q * qm_hermite_coulomb (ue p + ue q) (![0, 0, 0] 0) (![0, 0, 0] 1) (![0, 0, 0] 2) ((productCentre (ue p) (cen p) (ue q) (cen q) - ax z).ofLp 0) ((productCentre (ue p) (cen p) (ue q) (cen q) - ax z).ofLp 1) ((productCentre (ue p) (cen p) (ue q) (cen q) - ax z).ofLp 2)) = 2 * π / (ue p + ue q) * (uK p q * boys 0 ((ue p + ue q) * (uC p q 0 ^ 2 + uC p q 1 ^ 2 + (uC p q 2 - z) ^ 2)))
  simp [hc0, pcen, ax]
theorem bas_eri {p q r s} (h : 0 < ue p + ue q) (k : 0 < ue r + ue s) :
    ∫ y, ∫ z, (bas p * bas q) y * (bas r * bas s) z / ‖y - z‖ = ueri p q r s := by
  simp only [Pi.mul_apply, bas]
  --> ⊢ ∫ (y : Space) (z : Space), gto (ue p) (cen p) (fun x => 0) y * gto (ue q) (cen q) (fun x => 0) y * (gto (ue r) (cen r) (fun x => 0) z * gto (ue s) (cen s) (fun x => 0) z) / ‖y - z‖ = ueri p q r s
  rw [gto_repulsion h k, hs0, hs0, hermiteCoulomb_eq, ueri]
  simp [hc0, pcen, mul_assoc]
theorem bas_h {p q} (hp : 0 < ue p) (hq : 0 < ue q) :
    form₁ (fun y => -(nuc.map fun n => n.1 / ‖y - n.2‖).sum) (bas p) (bas q) = uh0 p q := by
  have h := add_pos hp hq
  --> h : 0 < ue p + ue q
  have tp : Trial (bas p) := by unfold bas; /-> ⊢ Trial (gto (ue p) (cen p) fun x => 0) -/ fun_prop (disch := assumption)
  have tq : Trial (bas q) := by unfold bas; /-> ⊢ Trial (gto (ue q) (cen q) fun x => 0) -/ fun_prop (disch := assumption)
  have I (z) : Integrable fun x => 1 / ‖x - ax z‖ * (bas p x * bas q x) := by
    have : Weight fun x : Space => 1 / ‖x - ax z‖ := by fun_prop
    exact (this.mul_rapid (tp.rapid.mul_slow tq.rapid.slow)).integrable
  have e : ∫ x, -(nuc.map fun n => n.1 / ‖x - n.2‖).sum * (bas p x * bas q x) =
      -(5 * unuc p q (uz 0) + 3 * unuc p q (uz 1) + unuc p q (uz 2)) := by
    simp only [← bas_nuc h, ← integral_const_mul]
    --> ⊢ … = -(((∫ (a : Space), 5 * (1 / ‖a - ax (uz 0)‖ * (bas p a * bas q a))) + ∫ (a : Space), 3 * (1 / ‖a - ax (uz 1)‖ * (bas p a * bas q a))) + ∫ (x : Space), 1 / ‖x - ax (uz 2)‖ * (bas p x * bas q x))
    rw [← integral_add ((I _).const_mul _) ((I _).const_mul _),
      ← integral_add (by exact ((I _).const_mul _).add ((I _).const_mul _)) (I _), ← integral_neg]
    --> ⊢ … = ∫ (a : Space), -(… + … + 1 / ‖a - ax (uz 2)‖ * (bas p a * bas q a))
    congr 1; ext x
    --> x : Space
    --> ⊢ … = -(5 * (1 / ‖x - ax (uz 0)‖ * (bas p x * bas q x)) + 3 * (1 / ‖x - ax (uz 1)‖ * (bas p x * bas q x)) + 1 / ‖x - ax (uz 2)‖ * (bas p x * bas q x))
    simp only [nuc, List.map, List.sum_cons, List.sum_nil]; /-> ⊢ -(5 / ‖x - ax (uz 0)‖ + (3 / ‖x - ax (uz 1)‖ + (1 / ‖x - ax (uz 2)‖ + 0))) * (bas p x * bas q x) = … -/ ring
  rw [form₁_eq (by simp only [nuc, List.map, List.sum_cons, List.sum_nil]; fun_prop) tp tq, e, uh0]
  --> ⊢ ∑ k, (∫ (x : Space), pd (unit k) (bas p) x * pd (unit k) (bas q) x) / 2 + -(5 * unuc p q (uz 0) + 3 * unuc p q (uz 1) + unuc p q (uz 2)) = (∑ k ∈ range 3, ∏ j ∈ range 3, if j = k then qm_slopes (ue p) (ux p j) 0 (ue q) (ux q j) 0 else qm_overlap (ue p) (ux p j) 0 (ue q) (ux q j) 0) / 2 - (5 * unuc p q (uz 0) + 3 * unuc p q (uz 1) + unuc p q (uz 2))
  simp only [bas, gto_slopes h, Finset.sum_range, Finset.prod_range, Fin.val_inj, cen]
  --> ⊢ ∑ x, (∏ x_1, if x_1 = x then qm_slopes (ue p) (ux p ↑x_1) 0 (ue q) (ux q ↑x_1) 0 else qm_overlap (ue p) (ux p ↑x_1) 0 (ue q) (ux q ↑x_1) 0) / 2 + … = (∑ x, ∏ x_1, if x_1 = x then qm_slopes (ue p) (ux p ↑x_1) 0 (ue q) (ux q ↑x_1) 0 else qm_overlap (ue p) (ux p ↑x_1) 0 (ue q) (ux q ↑x_1) 0) / 2 - …
  rw [Finset.sum_div]; /-> ⊢ … = ∑ i, (∏ x, if x = i then qm_slopes (ue p) (ux p ↑x) 0 (ue q) (ux q ↑x) 0 else qm_overlap (ue p) (ux p ↑x) 0 (ue q) (ux q ↑x) 0) / 2 - … -/ ring
theorem ueri_comm (p q r s) : ueri p q r s = ueri r s p q := by
  simp only [ueri]
  rw [add_comm (ue p + ue q), mul_comm (ue p + ue q), mul_comm (uK p q), sub_sq_comm (uC p q 0),
    sub_sq_comm (uC p q 1), sub_sq_comm (uC p q 2)]
theorem ax_dist (a b) : ‖ax a - ax b‖ = |a - b| := by
  simp [ax, EuclideanSpace.norm_eq, Fin.sum_univ_three, sqrt_sq_eq_abs]

theorem upper (F : Upper.Facts) : ∃ R, Function.Injective R ∧ energyAt R ≤ uE := by
  obtain ⟨he, hid, hW, hd, ⟨z1, z2, hn⟩, hE, -⟩ := id F
  --> he : ∀ p < uM, 0 < ue p
  --> hid : ∀ p < uM, ∀ q < uM, upp (upid p q) = p ∧ upq (upid p q) = q ∨ upp (upid p q) = q ∧ upq (upid p q) = p
  --> hW : ∀ i < un, 0 < uW i i
  --> hd : ∀ i < und, uht (udm i % uhp) = i ∧ udm i / 2 ^ un < 2 ^ un ∧ (∑ p ∈ range (2 * un), if ubit (udm i) p = 1 ∧ p % 2 = 0 then 1 else 0) = 5 ∧ (∑ p ∈ range (2 * un), if ubit (udm i) p = 1 ∧ p % 2 = 1 then 1 else 0) = 5
  --> z1 : uz 2 < uz 0;  z2 : uz 0 < uz 1;  hn : 0 < unrm
  --> hE : (15 / (uz 1 - uz 0) + 5 / (uz 0 - uz 2) + 3 / (uz 1 - uz 2)) * unrm + ∑ i ∈ range und, udc i * urow (udm i) ≤ uE * unrm
  have he : ∀ p < uM, 0 < ue p := fun p hp => he p (by simpa using hp)
  have he2 {p q} (hp : p ∈ range uM) (hq : q ∈ range uM) := add_pos (he p (mem_range.1 hp)) (he q (mem_range.1 hq))
  --> he2 : ∀ {p q : ℕ}, p ∈ range uM → q ∈ range uM → 0 < ue p + ue q
  have hb : ∀ p < uM, Trial (bas p) := fun p hp => by
    --> p : ℕ;  hp : p < uM  ⊢ Trial (bas p)
    have := he p hp; unfold bas; /-> this : 0 < ue p  ⊢ Trial (gto (ue p) (cen p) fun x => 0) -/ fun_prop (disch := assumption)
  have O : Orbitals un (combine uM bas uU) := by
    refine orbitals_of_gramSchmidt hb uS uco uW (fun p hp q hq => ?_) (fun j _ i _ => by rw [uW])
      (fun i p => by rw [uU]) fun i hi => hW i (by simpa using hi)
    --> p : ℕ;  hp : p < uM;  q : ℕ;  hq : q < uM  ⊢ ∫ (y : Space), bas p y * bas q y = uS p q
    rw [bas, bas, gto_overlap (add_pos (he p hp) (he q hq)), uS, Finset.prod_range]; /-> ⊢ ∏ k, qm_overlap (ue p) ((cen p).ofLp k) 0 (ue q) ((cen q).ofLp k) 0 = ∏ i, qm_overlap (ue p) (ux p ↑i) 0 (ue q) (ux q ↑i) 0 -/ rfl
  have S := SpinOrbitals.interleave (φ := fun _ => combine uM bas uU) fun _ _ => O
  --> S : SpinOrbitals (2 * un) (fun x => x % 2) fun p => combine uM bas uU (p / 2)
  have E := elements_molecule 10 5 nuc
  --> E : Elements (form (molecule 10 5 nuc)) (nuclearRepulsion nuc) (form₁ fun y => -(List.map (fun n => n.1 / ‖y - n.2‖) nuc).sum) fun ρ σ => ∫ (y : Space) (z : Space), ρ y * σ z / ‖y - z‖
  have sw {p q r s} (hp : p ∈ range uM) (hq : q ∈ range uM) (hr : r ∈ range uM) (hs : s ∈ range uM) :
      ueri q p r s = ueri p q r s := by
    rw [← bas_eri (he2 hp hq) (he2 hr hs), ← bas_eri (he2 hq hp) (he2 hr hs), mul_comm (bas p)]
  have G {p q r s} (hp : p ∈ range uM) (hq : q ∈ range uM) (hr : r ∈ range uM) (hs : s ∈ range uM) :
      (if upid r s ≤ upid p q then uG0 (upid p q) (upid r s) else uG0 (upid r s) (upid p q)) = ueri p q r s := by
    have hmn (m n : ℕ) : (if n ≤ m then uG0 m n else uG0 n m) = ueri (upp m) (upq m) (upp n) (upq n) := by
      by_cases h : n ≤ m
      --> h : n ≤ m
      · rw [if_pos h, uG0, if_pos h]
      --> h : ¬n ≤ m
      · rw [if_neg h, uG0, if_pos (by omega), ueri_comm]
    rw [hmn]
    --> ⊢ ueri (upp (upid p q)) (upq (upid p q)) (upp (upid r s)) (upq (upid r s)) = ueri p q r s
    rcases hid p (by simpa using hp) q (by simpa using hq) with ⟨a, b⟩ | ⟨a, b⟩ <;>
      rcases hid r (by simpa using hr) s (by simpa using hs) with ⟨c, d⟩ | ⟨c, d⟩ <;> rw [a, b, c, d]
    --> a : upp (upid p q) = p;  b : upq (upid p q) = q;  c : upp (upid r s) = s;  d : upq (upid r s) = r
    --> ⊢ ueri p q s r = ueri p q r s
    · rw [ueri_comm, sw hr hs hp hq, ueri_comm]
    --> a : upp (upid p q) = q;  b : upq (upid p q) = p;  c : upp (upid r s) = r;  d : upq (upid r s) = s
    --> ⊢ ueri q p r s = ueri p q r s
    · exact sw hp hq hr hs
    --> a : upp (upid p q) = q;  b : upq (upid p q) = p;  c : upp (upid r s) = s;  d : upq (upid r s) = r
    --> ⊢ ueri q p s r = ueri p q r s
    · rw [sw hp hq hs hr, ueri_comm, sw hr hs hp hq, ueri_comm]
  have N : dot (2 * un) vec vec = unrm := by
    rw [dot_vec F, unrm]
    --> ⊢ ∑ i ∈ range und, udc i * vec (dec (udm i)) = ∑ i ∈ range und, udc i * udc i
    refine sum_congr rfl fun i hi => ?_
    --> i : ℕ;  hi : i ∈ range und  ⊢ udc i * vec (dec (udm i)) = udc i * udc i
    simp [vec_dec F, uv, uhit, (hd i (by simpa using hi)).1, mem_range.1 hi]
  have H := element_wave E S (up := 5) (down := 5) rfl (vec_mem F) (vec_mem F)
  rw [element_vec F _ _ _ ?_ ?_, N, dot_vec F] at H
  rotate_left
  --> ⊢ ∀ (p q : ℕ), form₁ (fun y => -(List.map (fun n => n.1 / ‖y - n.2‖) nuc).sum) (combine uM bas uU (p / 2)) (combine uM bas uU (q / 2)) = uh1 (p / 2) (q / 2)
  · intro i j
    --> i j : ℕ  ⊢ form₁ … (combine uM bas uU (i / 2)) (combine uM bas uU (j / 2)) = uh1 (i / 2) (j / 2)
    rw [E.one_combine hb, uh1]
    --> ⊢ ∑ p ∈ range uM, ∑ q ∈ range uM, uU (i / 2) p * form₁ … (bas p) (bas q) * uU (j / 2) q = ∑ p ∈ range uM, ∑ q ∈ range uM, uU (i / 2) p * uh0 p q * uU (j / 2) q
    exact sum_congr rfl fun p hp => sum_congr rfl fun q hq => by
      --> p : ℕ;  hp : p ∈ range uM;  q : ℕ;  hq : q ∈ range uM
      --> ⊢ uU (i / 2) p * form₁ (fun y => -(List.map (fun n => n.1 / ‖y - n.2‖) nuc).sum) (bas p) (bas q) * uU (j / 2) q = uU (i / 2) p * uh0 p q * uU (j / 2) q
      rw [bas_h (he p (mem_range.1 hp)) (he q (mem_range.1 hq))]
  --> ⊢ ∀ (p q r s : ℕ), ∫ (y : Space) (z : Space), (combine uM bas uU (p / 2) * combine uM bas uU (q / 2)) y * (combine uM bas uU (r / 2) * combine uM bas uU (s / 2)) z / ‖y - z‖ = uG4 (p / 2) (q / 2) (r / 2) (s / 2)
  · intro i j k l
    --> i j k l : ℕ
    --> ⊢ ∫ (y : Space) (z : Space), (combine uM bas uU (i / 2) * combine uM bas uU (j / 2)) y * (combine uM bas uU (k / 2) * combine uM bas uU (l / 2)) z / ‖y - z‖ = uG4 (i / 2) (j / 2) (k / 2) (l / 2)
    refine (E.two_combine hb _ _ _ _).trans ?_
    --> ⊢ ∑ p ∈ range uM, ∑ q ∈ range uM, ∑ r ∈ range uM, ∑ s ∈ range uM, (uU (i / 2) p * uU (j / 2) q * ∫ (y : Space) (z : Space), (bas p * bas q) y * (bas r * bas s) z / ‖y - z‖) * (uU (k / 2) r * uU (l / 2) s) = uG4 (i / 2) (j / 2) (k / 2) (l / 2)
    simp only [uG4, uG3, uG2, uG1, mul_sum]
    --> ⊢ … = ∑ x ∈ range uM, ∑ x_1 ∈ range uM, ∑ x_2 ∈ range uM, ∑ i_1 ∈ range uM, uU (i / 2) x * (uU (j / 2) x_1 * (uU (k / 2) x_2 * (uU (l / 2) i_1 * if upid x_2 i_1 ≤ upid x x_1 then uG0 (upid x x_1) (upid x_2 i_1) else uG0 (upid x_2 i_1) (upid x x_1))))
    refine sum_congr rfl fun p hp => sum_congr rfl fun q hq => sum_congr rfl fun r hr => sum_congr rfl fun s hs => ?_
    --> p : ℕ;  hp : p ∈ range uM;  q : ℕ;  hq : q ∈ range uM;  r : ℕ;  hr : r ∈ range uM;  s : ℕ
    --> hs : s ∈ range uM
    --> ⊢ … = uU (i / 2) p * (uU (j / 2) q * (uU (k / 2) r * (uU (l / 2) s * if upid r s ≤ upid p q then uG0 (upid p q) (upid r s) else uG0 (upid r s) (upid p q))))
    rw [bas_eri (he2 hp hq) (he2 hr hs), G hp hq hr hs]; /-> ⊢ uU (i / 2) p * uU (j / 2) q * ueri p q r s * (uU (k / 2) r * uU (l / 2) s) = uU (i / 2) p * (uU (j / 2) q * (uU (k / 2) r * (uU (l / 2) s * ueri p q r s))) -/ ring
  --> H : form (molecule 10 5 nuc) (wave 10 5 (2 * un) (fun x => x % 2) (fun p => combine uM bas uU (p / 2)) vec) (wave 10 5 (2 * un) (fun x => x % 2) (fun p => combine uM bas uU (p / 2)) vec) = nuclearRepulsion nuc * unrm + ∑ i ∈ range und, udc i * v0 (dec (udm i))
  have V := (overlap_wave S (N := 10) (up := 5) (down := 5) rfl (vec_mem F) (vec_mem F)).trans N
  --> V : ∫ (x : Config 10), wave 10 5 (2 * un) (fun x => x % 2) (fun p => combine uM bas uU (p / 2)) vec x * wave 10 5 (2 * un) (fun x => x % 2) (fun p => combine uM bas uU (p / 2)) vec x = unrm
  simp only [← sq] at V
  --> V : ∫ (x : Config 10), wave 10 5 (2 * un) (fun x => x % 2) (fun p => combine uM bas uU (p / 2)) vec x ^ 2 = unrm
  refine ⟨![ax (uz 0), ax (uz 1), ax (uz 2)], fun i j h => ?_, ?_⟩
  --> i j : Fin 3;  h : ![ax (uz 0), ax (uz 1), ax (uz 2)] i = ![ax (uz 0), ax (uz 1), ax (uz 2)] j
  --> ⊢ i = j
  · have := congrArg (fun x : Space => x 2) h
    --> this : (![ax (uz 0), ax (uz 1), ax (uz 2)] i).ofLp 2 = (![ax (uz 0), ax (uz 1), ax (uz 2)] j).ofLp 2
    fin_cases i <;> fin_cases j <;> first | rfl | (exfalso; simp [ax] at this; linarith)
  --> ⊢ energyAt ![ax (uz 0), ax (uz 1), ax (uz 2)] ≤ uE
  have : energyAt ![ax (uz 0), ax (uz 1), ax (uz 2)] = (molecule 10 5 nuc).groundEnergy := by
    simp [energyAt, surface, nuc, List.ofFn_succ]
  rw [this]
  --> ⊢ (molecule 10 5 nuc).groundEnergy ≤ uE
  refine (regular_molecule 10 5 nuc).groundEnergy_le ((smoothable_pauli 5).admits (trial_wave (v := vec) S) pauli_wave) (V ▸ hn) ?_
  --> ⊢ (molecule 10 5 nuc).energy (wave 10 5 (2 * un) (fun x => x % 2) (fun p => combine uM bas uU (p / 2)) vec) ≤ uE * ∫ (x : Config 10), wave 10 5 (2 * un) (fun x => x % 2) (fun p => combine uM bas uU (p / 2)) vec x ^ 2
  rw [V, ← form_self, H]
  --> ⊢ nuclearRepulsion nuc * unrm + ∑ i ∈ range und, udc i * v0 (dec (udm i)) ≤ uE * unrm
  refine le_trans (le_of_eq ?_) hE
  --> ⊢ … = (15 / (uz 1 - uz 0) + 5 / (uz 0 - uz 2) + 3 / (uz 1 - uz 2)) * unrm + ∑ i ∈ range und, udc i * urow (udm i)
  simp only [v0_dec F]
  --> ⊢ nuclearRepulsion nuc * unrm + ∑ x ∈ range und, udc x * urow (udm x) = … + ∑ x ∈ range und, udc x * urow (udm x)
  congr 2
  --> ⊢ nuclearRepulsion nuc = 15 / (uz 1 - uz 0) + 5 / (uz 0 - uz 2) + 3 / (uz 1 - uz 2)
  simp only [nuc, nuclearRepulsion, List.map, List.sum_cons, List.sum_nil, ax_dist]
  --> ⊢ 5 * 3 / |uz 0 - uz 1| + (5 * 1 / |uz 0 - uz 2| + 0) + (3 * 1 / |uz 1 - uz 2| + 0 + (0 + 0)) = …
  rw [abs_sub_comm, abs_of_pos (sub_pos.2 z2), abs_of_pos (sub_pos.2 z1), abs_of_pos (sub_pos.2 (z1.trans z2))]
  --> ⊢ 5 * 3 / (uz 1 - uz 0) + (5 * 1 / (uz 0 - uz 2) + 0) + (3 * 1 / (uz 1 - uz 2) + 0 + (0 + 0)) = …
  ring
end UB
end
end

-- Module Main
def Main.Facts : Prop :=
  (((-(40.416 : ℝ)) ≤ (Numerics.«mLow»)) ∧ ((Numerics.«uE») < (-(32.732 : ℝ)))) ∧
  True
theorem Facts.Rad (h : _root_.Facts) : Rad.Facts :=
  ⟨h.1, trivial⟩
theorem Facts.GeoA (h : _root_.Facts) : GeoA.Facts :=
  ⟨h.2.1, trivial⟩
theorem Facts.GeoB (h : _root_.Facts) : GeoB.Facts :=
  ⟨h.2.2.1, trivial⟩
theorem Facts.Typ (h : _root_.Facts) : Typ.Facts := …  -- left out, as it's much like another proof
theorem Facts.Job (h : _root_.Facts) : Job.Facts :=
  ⟨h.2.2.2.2.2.2.2.2.2.2.1, h.2.2.2.2.2.2.2.2.2.2.2.1, h.2.2.2.2.2.2.2.2.2.2.2.2.1, h.2.2.2.2.2.2.2.2.2.2.2.2.2.1, trivial⟩
theorem Facts.Geo (h : _root_.Facts) : Geo.Facts := …  -- left out, as it's much like another proof
theorem Facts.ManyO (h : _root_.Facts) : ManyO.Facts := …  -- left out, as it's much like another proof
theorem Facts.ManyP (h : _root_.Facts) : ManyP.Facts :=
  ⟨h.2.2.2.2.2.2.2.2.2.2.2.2.2.2.2.2.2.2.2.2.2.2.2.1, h.2.2.2.2.2.2.2.2.2.2.2.2.2.2.2.2.2.2.2.2.2.2.2.2.1, h.2.2.2.2.2.2.2.2.2.2.2.2.2.2.2.2.2.2.2.2.2.2.2.2.2.1, h.2.2.2.2.2.2.2.2.2.2.2.2.2.2.2.2.2.2.2.2.2.2.2.2.2.2.1, h.2.2.2.2.2.2.2.2.2.2.2.2.2.2.2.2.2.2.2.2.2.2.2.2.2.2.2.1, h.2.2.2.2.2.2.2.2.2.2.2.2.2.2.2.2.2.2.2.2.2.2.2.2.2.2.2.2.1, trivial⟩
theorem Facts.Many (h : _root_.Facts) : Many.Facts := …  -- left out, as it's much like another proof
theorem Facts.Upper (h : _root_.Facts) : Upper.Facts :=
  ⟨h.2.2.2.2.2.2.2.2.2.2.2.2.2.2.2.2.2.2.2.2.2.2.2.2.2.2.2.2.2.2.2.2.2.2.2.1, h.2.2.2.2.2.2.2.2.2.2.2.2.2.2.2.2.2.2.2.2.2.2.2.2.2.2.2.2.2.2.2.2.2.2.2.2.1, h.2.2.2.2.2.2.2.2.2.2.2.2.2.2.2.2.2.2.2.2.2.2.2.2.2.2.2.2.2.2.2.2.2.2.2.2.2.1, h.2.2.2.2.2.2.2.2.2.2.2.2.2.2.2.2.2.2.2.2.2.2.2.2.2.2.2.2.2.2.2.2.2.2.2.2.2.2.1, h.2.2.2.2.2.2.2.2.2.2.2.2.2.2.2.2.2.2.2.2.2.2.2.2.2.2.2.2.2.2.2.2.2.2.2.2.2.2.2.1, h.2.2.2.2.2.2.2.2.2.2.2.2.2.2.2.2.2.2.2.2.2.2.2.2.2.2.2.2.2.2.2.2.2.2.2.2.2.2.2.2.1, trivial⟩
theorem Facts.Main (h : _root_.Facts) : Main.Facts := …  -- left out, as it's much like another proof
section
theorem main_of (G : LB.GF) (O : ManyO.Facts) (P : ManyP.Facts) (M : Many.Facts) (U : Upper.Facts) (N : Main.Facts) :
    Claim (-40.416) ∧ ¬Claim (-32.732) := by
  obtain ⟨⟨a, b⟩, -⟩ := N
  --> a : -40.416 ≤ Numerics.mLow;  b : Numerics.uE < -32.732
  obtain ⟨R, hR, hE⟩ := UB.upper U
  --> R : Fin 3 → Space;  hR : Function.Injective R;  hE : energyAt R ≤ Numerics.uE
  have L : ∀ e ∈ energyAt '' {R | Function.Injective R}, Numerics.mLow ≤ e := by
    rintro _ ⟨R, hR, rfl⟩; /-> hR✝ : Function.Injective R✝;  hE : energyAt R✝ ≤ Numerics.uE;  hR : R ∈ {R | Function.Injective R}  ⊢ Numerics.mLow ≤ energyAt R -/ exact LB.lower G O P M R hR
  have l : Numerics.mLow ≤ quantity := le_csInf ⟨_, R, hR, rfl⟩ L
  have u : quantity ≤ energyAt R := csInf_le ⟨_, L⟩ ⟨R, hR, rfl⟩
  unfold Claim
  --> ⊢ -40.416 ≤ quantity ∧ ¬-32.732 ≤ quantity
  exact ⟨by linarith, fun h => by linarith⟩
theorem main : Facts → Claim (-40.416) ∧ ¬Claim (-32.732) :=
  fun h => main_of ⟨h.Rad, h.Typ, h.Job, h.GeoA, h.Geo⟩ h.ManyO h.ManyP h.Many h.Upper h.Main
end
```
